# Correlation energy of Li₃BH: bounds proved in Lean

## Problem

I want rigorous lower and upper bounds on the size of the correlation energy of the cluster Li₃BH, in hartree: its Hartree-Fock energy minus its exact lowest energy at the same spin projection. The Hartree-Fock energy is the global infimum over 8 spin-up and 7 spin-down real orbitals, orthonormal within each spin, with no spatial symmetry imposed. The Hamiltonian is the nonrelativistic Coulomb one, with fixed point nuclei. The Lean file below gives their positions in bohr.

## Result

The exact value is between 0.0 and 2.0539.

## The claim in Lean 4

```lean
import Mathlib

open MeasureTheory

abbrev Space := EuclideanSpace ℝ (Fin 3)

/-- `N` quantum particles: their masses, their potential energy, and a condition on their wave function. -/
structure Particles (N : ℕ) where
  mass : Fin N → ℝ
  potential : (Fin N → Space) → ℝ
  Allowed : ((Fin N → Space) → ℝ) → Prop

def Particles.IsState {N : ℕ} (S : Particles N) (ψ : (Fin N → Space) → ℝ) : Prop :=
  ContDiff ℝ (⊤ : ℕ∞) ψ ∧ HasCompactSupport ψ ∧ S.Allowed ψ ∧ ∫ x, ψ x ^ 2 = 1

noncomputable def kinetic {N : ℕ} (mass : Fin N → ℝ) (ψ : (Fin N → Space) → ℝ)
    (x : Fin N → Space) : ℝ :=
  ∑ i, ∑ k, fderiv ℝ ψ x (Pi.single i (EuclideanSpace.single k 1)) ^ 2 / (2 * mass i)

noncomputable def Particles.energy {N : ℕ} (S : Particles N) (ψ : (Fin N → Space) → ℝ) : ℝ :=
  ∫ x, (kinetic S.mass ψ x + S.potential x * ψ x ^ 2)

noncomputable def Particles.groundEnergy {N : ℕ} (S : Particles N) : ℝ :=
  sInf (S.energy '' {ψ | S.IsState ψ})

/-- The Pauli principle for electrons, of which the first `up` have spin up and the rest spin down. -/
def Pauli {N : ℕ} (up : ℕ) (ψ : (Fin N → Space) → ℝ) : Prop :=
  ∀ i j : Fin N, i ≠ j → (i.val < up ↔ j.val < up) → ∀ x, ψ (x ∘ Equiv.swap i j) = -ψ x

/-- The Coulomb energy of electrons at `x`, among nuclei given as (charge, position). -/
noncomputable def coulomb {N : ℕ} (nuclei : List (ℝ × Space)) (x : Fin N → Space) : ℝ :=
  ∑ i, ((∑ j ∈ Finset.Iio i, 1 / ‖x i - x j‖) - (nuclei.map fun n => n.1 / ‖x i - n.2‖).sum)

/-- The Coulomb repulsion of the nuclei, with each pair counted once. -/
noncomputable def nuclearRepulsion : List (ℝ × Space) → ℝ
  | [] => 0
  | n :: rest => (rest.map fun m => n.1 * m.1 / ‖n.2 - m.2‖).sum + nuclearRepulsion rest

/-- `N` electrons, `up` of them with spin up, among fixed nuclei. -/
noncomputable def molecule (N up : ℕ) (nuclei : List (ℝ × Space)) : Particles N where
  mass _ := 1
  potential x := coulomb nuclei x + nuclearRepulsion nuclei
  Allowed := Pauli up

/-- The same particles, with a further condition on their wave function. -/
def Particles.restrict {N : ℕ} (S : Particles N) (P : ((Fin N → Space) → ℝ) → Prop) : Particles N :=
  { S with Allowed := fun ψ => S.Allowed ψ ∧ P ψ }

/-- The same particles, with `V` added to their potential energy. -/
def Particles.perturb {N : ℕ} (S : Particles N) (V : (Fin N → Space) → ℝ) : Particles N :=
  { S with potential := fun x => S.potential x + V x }

/-- The energy levels, by the min-max principle. They are counted from 0, with multiplicity. -/
noncomputable def Particles.level {N : ℕ} (S : Particles N) (k : ℕ) : ℝ :=
  sInf {E | ∃ ψ : Fin (k + 1) → (Fin N → Space) → ℝ, ∀ c : Fin (k + 1) → ℝ, ∑ a, c a ^ 2 = 1 →
    S.IsState (∑ a, c a • ψ a) ∧ S.energy (∑ a, c a • ψ a) ≤ E}

noncomputable def mean {N : ℕ} (f ψ : (Fin N → Space) → ℝ) : ℝ :=
  ∫ x, f x * ψ x ^ 2

/-- The value of `A` in the ground state, or its least value if there are several: the lower limit of
`A ψ` as the energy of `ψ` tends to the lowest. -/
noncomputable def Particles.groundValue {N : ℕ} (S : Particles N) (A : ((Fin N → Space) → ℝ) → ℝ) : ℝ :=
  sSup {a | ∃ ε > 0, ∀ ψ, S.IsState ψ → S.energy ψ ≤ S.groundEnergy + ε → a ≤ A ψ}

noncomputable def gradientEnergy (φ : Space → ℝ) : ℝ :=
  ∫ r, ∑ k, fderiv ℝ φ r (EuclideanSpace.single k 1) ^ 2 / 2

noncomputable def selfRepulsion (ρ : Space → ℝ) : ℝ :=
  (∫ r, ∫ r', ρ r * ρ r' / ‖r - r'‖) / 2

/-- The classical Coulomb energy of the nuclei and of electrons with the density `ρ`. -/
noncomputable def electrostatic (nuclei : List (ℝ × Space)) (ρ : Space → ℝ) : ℝ :=
  nuclearRepulsion nuclei + selfRepulsion ρ - ∫ r, (nuclei.map fun n => n.1 / ‖r - n.2‖).sum * ρ r

def AreOrbitals {n : ℕ} (φ : Fin n → Space → ℝ) : Prop :=
  (∀ i, ContDiff ℝ (⊤ : ℕ∞) (φ i) ∧ HasCompactSupport (φ i)) ∧
    ∀ i j, ∫ r, φ i r * φ j r = if i = j then 1 else 0

/-- The kinetic and exchange energy of the electrons of one spin. -/
noncomputable def oneSpin {n : ℕ} (φ : Fin n → Space → ℝ) : ℝ :=
  (∑ i, gradientEnergy (φ i)) - ∑ i, ∑ j, selfRepulsion (φ i * φ j)

/-- The energy of the Slater determinant with the spin-up orbitals `α` and the spin-down orbitals `β`. -/
noncomputable def hartreeFock {n m : ℕ} (nuclei : List (ℝ × Space)) (α : Fin n → Space → ℝ)
    (β : Fin m → Space → ℝ) : ℝ :=
  oneSpin α + oneSpin β + electrostatic nuclei fun r => (∑ i, α i r ^ 2) + ∑ i, β i r ^ 2

noncomputable def nuclei : List (ℝ × Space) :=
  [(5, !₂[-0.923, 0.155, 0.033]), (3, !₂[0.632, 1.594, 3.451]), (3, !₂[1.035, -3.078, -0.183]),
   (3, !₂[0.592, 1.84, -3.312]), (1, !₂[-2.162, -1.844, -0.03])]

noncomputable def quantity : ℝ :=
  sInf {E | ∃ (α : Fin 8 → Space → ℝ) (β : Fin 7 → Space → ℝ),
    AreOrbitals α ∧ AreOrbitals β ∧ E = hartreeFock nuclei α β} -
    (molecule 15 8 nuclei).groundEnergy

def Claim (bound : ℝ) : Prop :=
  bound ≤ quantity
```

## Numerical facts

These assertions were checked in ball arithmetic. The proof assumes them, as the proposition `Facts` about exact real numbers, with their definitions in the namespace `Numerics`. A body of `...` stands for an array in the certificate.

```python
# Left out here: 94 repetitive lines, which define qm_gauss_derivative, qm_gauss_coefficient, qm_boys_down, qm_hermite_coulomb, qm_expansion, qm_product, qm_overlap, qm_slopes, qm_triple, qm_cell, qm_below_gaussian, qm_below_shell and more.

def hA(p: Nat, k: Nat) -> Real: ...
def hC(s: Nat, i: Nat, p: Nat) -> Real: ...
def hUp() -> Real: ...
def nZ(a: Nat) -> Real:
    return 5 if a == 0 else 1 if a == 4 else 3
def pick(k: Nat, x: Real, y: Real, z: Real) -> Real:
    return x if k == 0 else y if k == 1 else z
@table(5, 3)
def nX(a: Nat, k: Nat) -> Real:
    return pick(k, -0.923, 0.155, 0.033) if a == 0 else pick(k, 0.632, 1.594, 3.451) if a == 1 else pick(k, 1.035, -3.078, -0.183) if a == 2 else pick(k, 0.592, 1.84, -3.312) if a == 3 else pick(k, -2.162, -1.844, -0.03)
eNuc = sum(nZ(a) * nZ(b) / sqrt(sum((nX(a, k) - nX(b, k))**2 for k in range(3))) for a in range(5) for b in range(a))
assert all(0 < ha(p) for p in range(hn()))
def hO(p: Nat, q: Nat, k: Nat) -> Real:
    return qm_overlap(ha(p), hA(p, k), 0, ha(q), hA(q, k), 0)
@table(hn(), hn())
def hS(p: Nat, q: Nat) -> Real:
    return prod(hO(p, q, k) for k in range(3))
@table(2, 8, 8)
def hW(s: Nat, i: Nat, j: Nat) -> Real:
    return sum(hC(s, j, p) * sum(hS(p, q) * hC(s, i, q) for q in range(hn())) for p in range(hn())) - sum(hW(s, k, j) * hW(s, k, i) / hW(s, k, k) for k in range(i))
@table(2, 8, hn())
def hU(s: Nat, i: Nat, p: Nat) -> Real:
    return (hC(s, i, p) - sum(hW(s, k, i) / sqrt(hW(s, k, k)) * hU(s, k, p) for k in range(i))) / sqrt(hW(s, i, i))
assert all(0 < hW(s, i, i) for s in range(2) for i in range(8))
@table(2, hn(), hn())
def hP(s: Nat, p: Nat, q: Nat) -> Real:
    return sum(hU(s, i, p) * hU(s, i, q) for i in range(8 - s))
@table(hn(), hn())
def hK(p: Nat, q: Nat) -> Real:
    return prod(qm_product(ha(p), hA(p, k), 0, ha(q), hA(q, k), 0, 0) for k in range(3))
@table(hn(), hn(), 3)
def hM(p: Nat, q: Nat, k: Nat) -> Real:
    return (ha(p) * hA(p, k) + ha(q) * hA(q, k)) / (ha(p) + ha(q))
def boy(x: Real) -> Real:
    return erf(sqrt(x)) / sqrt(x) * sqrt(pi) / 2 if 0.000001 < x else boys(0, x)
def hV(p: Nat, q: Nat, a: Nat) -> Real:
    return 2 * pi / (ha(p) + ha(q)) * hK(p, q) * boy((ha(p) + ha(q)) * sum((hM(p, q, k) - nX(a, k))**2 for k in range(3)))
def hH(p: Nat, q: Nat) -> Real:
    return sum(prod(qm_slopes(ha(p), hA(p, j), 0, ha(q), hA(q, j), 0) if j == k else hO(p, q, j) for j in range(3)) / 2 for k in range(3)) - sum(nZ(a) * hV(p, q, a) for a in range(5))
def hG(p: Nat, q: Nat, r: Nat, s: Nat) -> Real:
    a = ha(p) + ha(q)
    b = ha(r) + ha(s)
    return 2 * pi**2 * sqrt(pi / (a + b)) / (a * b) * hK(p, q) * hK(r, s) * boy(a * b / (a + b) * sum((hM(p, q, k) - hM(r, s, k))**2 for k in range(3)))
def hD(p: Nat, q: Nat, r: Nat, s: Nat) -> Real:
    return (hP(0, p, q) + hP(1, p, q)) * (hP(0, r, s) + hP(1, r, s)) - hP(0, p, s) * hP(0, q, r) - hP(1, p, s) * hP(1, q, r)
def hw(p: Nat, q: Nat) -> Real:
    return 0.5 if p == q else 1
assert show(eNuc + sum((hP(0, p, q) + hP(1, p, q)) * hH(p, q) for p in range(hn()) for q in range(hn())) + sum(hw(p, q) * sum(hw(r, s) * ((hD(p, q, r, s) + hD(q, p, r, s) + hD(p, q, s, r) + hD(q, p, s, r)) * hG(p, q, r, s)) for r in range(hn()) for s in range(r + 1)) for p in range(hn()) for q in range(p + 1)) / 2) < hUp()

def nb() -> Nat: ...
def nsh() -> Nat: ...
def ea0(s: Nat) -> Real: ...
def eat(s: Nat) -> Nat: ...
def bs(i: Nat) -> Nat: ...
def bl(i: Nat, k: Nat) -> Nat: ...
def posi(x: Real) -> Real:
    return x if 0 < x else 1
@table(nsh())
def ea(s: Nat) -> Real:
    return posi(ea0(s))
@table(nsh(), 3)
def ec(s: Nat, k: Nat) -> Real:
    return nX(eat(s), k)
def mo1(i: Nat, h: Real, u: Real) -> Real:
    return 1 if i == 0 else u if i == 1 else u * u + h if i == 2 else u * (u * u + 3 * h)
def mo2(i: Nat, j: Nat, h: Real, u: Real, v: Real) -> Real:
    return mo1(i, h, u) * mo1(j, h, v) + real(i * j) * h * (mo1(i - 1, h, u) * mo1(j - 1, h, v) + (0 if i < 2 or j < 2 else real((i - 1) * (j - 1)) * h / 2 * (mo1(i - 2, h, u) * mo1(j - 2, h, v) + (h / 3 if i + j == 6 else 0)))) if i < 4 and j < 4 else qm_expansion(i, j, 0, h, u, v)
def mom(i: Nat, j: Nat, h: Real, P: Real, A: Real, B: Real) -> Real:
    return mo1(i, h, P - A) if j == 0 and i < 4 else mo1(j, h, P - B) if i == 0 and j < 4 else (P - A) * (P - B) + h if i == 1 and j == 1 else mo2(i, j, h, P - A, P - B)
def KK(s: Nat, t: Nat, c: Real, x: Real, y: Real, z: Real) -> Real:
    a = ea(s)
    b = ea(t)
    p = a + b + c
    return exp(-(a * b * sum((ec(s, k) - ec(t, k))**2 for k in range(3)) + a * c * sum((ec(s, k) - pick(k, x, y, z))**2 for k in range(3)) + b * c * sum((ec(t, k) - pick(k, x, y, z))**2 for k in range(3))) / p) * sqrt(pi / p)**3
@table(nsh(), nsh(), 3)
def em(s: Nat, t: Nat, k: Nat) -> Real:
    return 2 * (ea(s) * ec(s, k) + ea(t) * ec(t, k))
def ax(s: Nat, t: Nat, k: Nat, i: Nat, j: Nat, h: Real, m: Real) -> Real:
    return 1 if i == 0 and j == 0 else mom(i, j, h, (em(s, t, k) + m) * h, ec(s, k), ec(t, k))
def el(i: Nat, r: Nat, k: Nat) -> Nat:
    return bl(i, k) - 2 if r == k + 1 else bl(i, k) + 2 if r == k + 4 else bl(i, k)
def I3(i: Nat, r: Nat, j: Nat, q: Nat, c: Real, x: Real, y: Real, z: Real) -> Real:
    h = 0.5 / (ea(bs(i)) + ea(bs(j)) + c)
    return KK(bs(i), bs(j), c, x, y, z) * prod(ax(bs(i), bs(j), k, el(i, r, k), el(j, q, k), h, 2 * c * pick(k, x, y, z)) for k in range(3))
@table(nb(), nb())
def SS(i: Nat, j: Nat) -> Real:
    return I3(i, 0, j, 0, 0, 0, 0, 0)
def fM() -> Nat: ...
def fn(A: Nat) -> Nat: ...
def fm(A: Nat) -> Nat: ...
def fi(A: Nat, i: Nat) -> Nat: ...
def fC(A: Nat, p: Nat, i: Nat) -> Real: ...
@table(4, fM(), fM())
def fW(s: Nat, i: Nat, j: Nat) -> Real:
    return sum(fC(s, j, p) * sum(SS(fi(s, p), fi(s, q)) * fC(s, i, q) for q in range(fn(s))) for p in range(fn(s))) - sum(fW(s, k, j) * fW(s, k, i) / fW(s, k, k) for k in range(i))
@table(4, fM(), fn(0))
def fU(s: Nat, i: Nat, p: Nat) -> Real:
    return (fC(s, i, p) - sum(fW(s, k, i) / sqrt(fW(s, k, k)) * fU(s, k, p) for k in range(i))) / sqrt(fW(s, i, i))
assert all(0 < fW(s, i, i) for s in range(4) for i in range(fm(s)))
assert all(fi(s, i) < nb() for s in range(4) for i in range(fn(s)))

def wn() -> Nat: ...
def wa(w: Nat) -> Real: ...
def wc(w: Nat) -> Real: ...
def uH(b: Nat) -> Nat: ...
def uS(b: Nat) -> Nat: ...
def u1(b: Nat, u: Nat) -> Nat: ...
def u2(b: Nat, u: Nat) -> Nat: ...
def us(b: Nat, u: Nat) -> Nat: ...
def s1(b: Nat, u: Nat) -> Nat: ...
def s2(b: Nat, u: Nat) -> Nat: ...
def ux(b: Nat, i: Nat, j: Nat) -> Nat: ...
def cnt(t: Nat, A: Nat) -> Nat: ...
def rA(r: Nat) -> Nat: ...
def rS(r: Nat) -> Nat: ...
def Ld(r: Nat, u: Nat) -> Real: ...
def L0(r: Nat, p: Nat, q: Nat) -> Real:
    return Ld(r, p * (p + 1) // 2 + q)
def sg(r: Nat, x: Real, y: Real) -> Real:
    return x + y if rS(r) == 0 else x - y
def off(A: Nat) -> Nat:
    return sum(cnt(4, B) for B in range(A))
assert all((s1(4 * A + B, us(4 * A + B, ux(4 * A + B, i, j))) == bs(u1(4 * A + B, ux(4 * A + B, i, j))) and s2(4 * A + B, us(4 * A + B, ux(4 * A + B, i, j))) == bs(u2(4 * A + B, ux(4 * A + B, i, j)))) and ((u1(4 * A + B, ux(4 * A + B, i, j)) == fi(A, i) and u2(4 * A + B, ux(4 * A + B, i, j)) == fi(B, j)) or (u1(4 * A + B, ux(4 * A + B, i, j)) == fi(B, j) and u2(4 * A + B, ux(4 * A + B, i, j)) == fi(A, i))) for B in range(4) for A in range(B + 1) for i in range(fn(A)) for j in range(fn(B)))
assert all(rA(r) < 4 for r in range(off(4)))
@table(nsh(), nsh(), 3)
def pcn(s: Nat, t: Nat, k: Nat) -> Real:
    return (ea(s) * ec(s, k) + ea(t) * ec(t, k)) / (ea(s) + ea(t))
def FF(s: Nat, t: Nat, u: Nat, v: Nat, n: Nat) -> Real:
    p = ea(s) + ea(t)
    q = ea(u) + ea(v)
    m = p * q / (p + q)
    d = sum((pcn(s, t, k) - pcn(u, v, k))**2 for k in range(3))
    return sum(wc(w) * sqrt(pi / (p + q))**3 * sqrt(pi / (m + abs(wa(w))))**3 * exp(-(m * abs(wa(w)) / (m + abs(wa(w)))) * d) * (-2 * (m * abs(wa(w)) / (m + abs(wa(w)))))**n for w in range(wn()))
assert all(rA(a) <= rA(b) for b in range(off(4)) for a in range(b))
def eFg(A: Nat, B: Nat, s: Nat, t: Nat, n: Nat) -> Real:
    return FF(s1(4 * A + B, s), s2(4 * A + B, s), s1(4 * A + B, t), s2(4 * A + B, t), n)
def eDg(A: Nat, B: Nat, u: Nat, k: Nat) -> Nat:
    return bl(u1(4 * A + B, u), k) + bl(u2(4 * A + B, u), k)
def eEg(A: Nat, B: Nat, u: Nat, k: Nat, t: Nat) -> Real:
    return qm_product(ea(bs(u1(4 * A + B, u))), ec(bs(u1(4 * A + B, u)), k), bl(u1(4 * A + B, u), k), ea(bs(u2(4 * A + B, u))), ec(bs(u2(4 * A + B, u)), k), bl(u2(4 * A + B, u), k), t)
def eNg(A: Nat, B: Nat, u: Nat, k: Nat, t: Nat) -> Real:
    return (-1)**t * eEg(A, B, u, k, t)
def eRg(A: Nat, B: Nat, u: Nat, v: Nat) -> Real:
    def c(k: Nat, n: Nat) -> Real:
        x = pcn(bs(u1(4 * A + B, u)), bs(u2(4 * A + B, u)), k) - pcn(bs(u1(4 * A + B, v)), bs(u2(4 * A + B, v)), k)
        return sum(eEg(A, B, u, k, t) * sum(eNg(A, B, v, k, s) * qm_gauss_coefficient(t + s, n, x) for s in range(eDg(A, B, v, k) + 1)) for t in range(eDg(A, B, u, k) + 1))
    @table(eDg(A, B, u, 1) + eDg(A, B, v, 1) + 1)
    def cy(n: Nat) -> Real:
        return c(1, n)
    @table(eDg(A, B, u, 2) + eDg(A, B, v, 2) + 1)
    def cz(n: Nat) -> Real:
        return c(2, n)
    return sum(c(0, i) * sum(cy(j) * sum(cz(k) * eFg(A, B, us(4 * A + B, u), us(4 * A + B, v), i + j + k) for k in range(eDg(A, B, u, 2) + eDg(A, B, v, 2) + 1)) for j in range(eDg(A, B, u, 1) + eDg(A, B, v, 1) + 1)) for i in range(eDg(A, B, u, 0) + eDg(A, B, v, 0) + 1))
def eTg(A: Nat, B: Nat, u: Nat, v: Nat) -> Real:
    return eRg(A, B, u, v) if v <= u else eRg(A, B, 2 * uH(4 * A + B) - 1 - u, 2 * uH(4 * A + B) - v)
def eUg(A: Nat, B: Nat, u: Nat, v: Nat) -> Real:
    return eTg(A, B, u, v) if u < uH(4 * A + B) or 2 * uH(4 * A + B) <= u else eTg(A, B, 2 * uH(4 * A + B) - 1 - u, 2 * uH(4 * A + B) - v)
def eVg(A: Nat, B: Nat, u: Nat, v: Nat) -> Real:
    return eUg(A, B, u, v) if v <= u else eUg(A, B, v, u)
def eWg(A: Nat, B: Nat, u: Nat, j: Nat, q: Nat) -> Real:
    return sum(fU(A, q, i) * eVg(A, B, u, ux(4 * A + B, i, j)) for i in range(fn(A)))
def eXg(A: Nat, B: Nat, u: Nat, q: Nat, s: Nat) -> Real:
    return sum(fU(B, s, j) * eWg(A, B, u, j, q) for j in range(fn(B)))
def eYg(A: Nat, B: Nat, q: Nat, s: Nat, j: Nat, p: Nat) -> Real:
    return sum(fU(A, p, i) * eXg(A, B, ux(4 * A + B, i, j), q, s) for i in range(fn(A)))
def eZg(A: Nat, B: Nat, r: Nat, s: Nat, p: Nat, q: Nat) -> Real:
    return sum(fU(B, r, j) * eYg(A, B, q, s, j, p) for j in range(fn(B)))
def gDg(A: Nat, B: Nat, r: Nat, s: Nat, p: Nat, q: Nat) -> Real:
    return eZg(0, 0, r, s, p, q) if A == 0 and B == 0 else eZg(0, 1, r, s, p, q) if A == 0 and B == 1 else eZg(1, 1, r, s, p, q) if A == 1 and B == 1 else eZg(0, 2, r, s, p, q) if A == 0 and B == 2 else eZg(1, 2, r, s, p, q) if A == 1 and B == 2 else eZg(2, 2, r, s, p, q) if A == 2 and B == 2 else eZg(0, 3, r, s, p, q) if A == 0 and B == 3 else eZg(1, 3, r, s, p, q) if A == 1 and B == 3 else eZg(2, 3, r, s, p, q) if A == 2 and B == 3 else eZg(3, 3, r, s, p, q) if A == 3 and B == 3 else 0
def gHg(B: Nat, r: Nat, s: Nat, a: Nat) -> Real:
    return sum(sum(0 if L0(a, p, q) == 0 else L0(a, p, q) * sg(a, gDg(rA(a), B, r, s, p, q), gDg(rA(a), B, r, s, q, p)) for q in range(p + 1)) for p in range(fm(rA(a)))) if rA(a) <= B and r < fm(B) and s <= r else 0
def gOg(a: Nat, b: Nat) -> Real:
    return 2 * sum(sum(L0(b, r, s) * gHg(rA(b), r, s, a) for s in range(r + 1)) for r in range(fm(rA(b)))) if (rS(a) == 0 and rS(b) == 0) or (rS(a) != 0 and rS(b) != 0) else 0
@table(uS(4 * 0 + 0), uS(4 * 0 + 0), 13)
def eF00(s: Nat, t: Nat, n: Nat) -> Real:
    return FF(s1(4 * 0 + 0, s), s2(4 * 0 + 0, s), s1(4 * 0 + 0, t), s2(4 * 0 + 0, t), n)
@table(2 * uH(4 * 0 + 0), 3)
def eD00(u: Nat, k: Nat) -> Nat:
    return bl(u1(4 * 0 + 0, u), k) + bl(u2(4 * 0 + 0, u), k)
@table(2 * uH(4 * 0 + 0), 3, 7)
def eE00(u: Nat, k: Nat, t: Nat) -> Real:
    return qm_product(ea(bs(u1(4 * 0 + 0, u))), ec(bs(u1(4 * 0 + 0, u)), k), bl(u1(4 * 0 + 0, u), k), ea(bs(u2(4 * 0 + 0, u))), ec(bs(u2(4 * 0 + 0, u)), k), bl(u2(4 * 0 + 0, u), k), t)
@table(2 * uH(4 * 0 + 0), 3, 7)
def eN00(u: Nat, k: Nat, t: Nat) -> Real:
    return (-1)**t * eE00(u, k, t)
def eR00(u: Nat, v: Nat) -> Real:
    def c(k: Nat, n: Nat) -> Real:
        x = pcn(bs(u1(4 * 0 + 0, u)), bs(u2(4 * 0 + 0, u)), k) - pcn(bs(u1(4 * 0 + 0, v)), bs(u2(4 * 0 + 0, v)), k)
        return sum(eE00(u, k, t) * sum(eN00(v, k, s) * qm_gauss_coefficient(t + s, n, x) for s in range(eD00(v, k) + 1)) for t in range(eD00(u, k) + 1))
    @table(eD00(u, 1) + eD00(v, 1) + 1)
    def cy(n: Nat) -> Real:
        return c(1, n)
    @table(eD00(u, 2) + eD00(v, 2) + 1)
    def cz(n: Nat) -> Real:
        return c(2, n)
    return sum(c(0, i) * sum(cy(j) * sum(cz(k) * eF00(us(4 * 0 + 0, u), us(4 * 0 + 0, v), i + j + k) for k in range(eD00(u, 2) + eD00(v, 2) + 1)) for j in range(eD00(u, 1) + eD00(v, 1) + 1)) for i in range(eD00(u, 0) + eD00(v, 0) + 1))
@table(uH(4 * 0 + 0), 2 * uH(4 * 0 + 0) + 1)
def eT00(u: Nat, v: Nat) -> Real:
    return eR00(u, v) if v <= u else eR00(2 * uH(4 * 0 + 0) - 1 - u, 2 * uH(4 * 0 + 0) - v)
def eU00(u: Nat, v: Nat) -> Real:
    return eT00(u, v) if u < uH(4 * 0 + 0) or 2 * uH(4 * 0 + 0) <= u else eT00(2 * uH(4 * 0 + 0) - 1 - u, 2 * uH(4 * 0 + 0) - v)
@table(2 * uH(4 * 0 + 0), 2 * uH(4 * 0 + 0))
def eV00(u: Nat, v: Nat) -> Real:
    return eU00(u, v) if v <= u else eU00(v, u)
@table(2 * uH(4 * 0 + 0), fn(0), fm(0))
def eW00(u: Nat, j: Nat, q: Nat) -> Real:
    return sum(fU(0, q, i) * eV00(u, ux(4 * 0 + 0, i, j)) for i in range(fn(0)))
@table(2 * uH(4 * 0 + 0), fm(0), fm(0))
def eX00(u: Nat, q: Nat, s: Nat) -> Real:
    return sum(fU(0, s, j) * eW00(u, j, q) for j in range(fn(0)))
@table(fm(0), fm(0), fn(0), fm(0))
def eY00(q: Nat, s: Nat, j: Nat, p: Nat) -> Real:
    return sum(fU(0, p, i) * eX00(ux(4 * 0 + 0, i, j), q, s) for i in range(fn(0)))
@table(fm(0), fm(0), fm(0), fm(0))
def eZ00(r: Nat, s: Nat, p: Nat, q: Nat) -> Real:
    return sum(fU(0, r, j) * eY00(q, s, j, p) for j in range(fn(0)))
# Left out here: 387 repetitive lines, which define eF01, eD01, eE01, eN01, eR01, eT01, eU01, eV01, eW01, eX01, eY01, eZ01 and more.

def gDt(A: Nat, B: Nat, r: Nat, s: Nat, p: Nat, q: Nat) -> Real:
    return eZ00(r, s, p, q) if A == 0 and B == 0 else eZ01(r, s, p, q) if A == 0 and B == 1 else eZ11(r, s, p, q) if A == 1 and B == 1 else eZ02(r, s, p, q) if A == 0 and B == 2 else eZ12(r, s, p, q) if A == 1 and B == 2 else eZ22(r, s, p, q) if A == 2 and B == 2 else eZ03(r, s, p, q) if A == 0 and B == 3 else eZ13(r, s, p, q) if A == 1 and B == 3 else eZ23(r, s, p, q) if A == 2 and B == 3 else eZ33(r, s, p, q) if A == 3 and B == 3 else 0
@table(4, fM(), fM(), off(4))
def gHt(B: Nat, r: Nat, s: Nat, a: Nat) -> Real:
    return sum(sum(0 if L0(a, p, q) == 0 else L0(a, p, q) * sg(a, gDt(rA(a), B, r, s, p, q), gDt(rA(a), B, r, s, q, p)) for q in range(p + 1)) for p in range(fm(rA(a)))) if rA(a) <= B and r < fm(B) and s <= r else 0
def gOt(a: Nat, b: Nat) -> Real:
    return 2 * sum(sum(L0(b, r, s) * gHt(rA(b), r, s, a) for s in range(r + 1)) for r in range(fm(rA(b)))) if (rS(a) == 0 and rS(b) == 0) or (rS(a) != 0 and rS(b) != 0) else 0
assert psd(off(4), lambda a, b: (1 if a == b else 0) - (gOt(a, b) if a == b else 2 * gOt(a, b) if a < b else 0))

def vn() -> Nat: ...
def va(g: Nat) -> Real: ...
def vc(g: Nat) -> Real: ...
def vA(g: Nat) -> Nat: ...
def ez() -> Real: ...
def onn() -> Nat: ...
def oA(j: Nat) -> Nat: ...
def oN(j: Nat) -> Nat: ...
def oE(j: Nat, w: Nat) -> Nat: ...
def ow(j: Nat) -> Real: ...
def oc(j: Nat, w: Nat) -> Real: ...
def yn() -> Nat: ...
def yA(j: Nat) -> Nat: ...
def yz(j: Nat) -> Real: ...
def ya(j: Nat) -> Real: ...
def yc(j: Nat) -> Real: ...
def mesh(i: Nat) -> Real: ...
def oa(j: Nat, w: Nat) -> Real:
    return ea(oE(j, w)) - posi(ow(j)) / 2
def lowG(c: Real, d: Real, a: Real, r: Real, R: Real, k: Nat) -> Real:
    return qm_below_gaussian(c, a, 2, r, R, k) + qm_below_shell(d, a, 2, r, R, k)
def o0(w: Nat, j: Nat, b: Real) -> Real:
    return posi(ow(j)) * (real(oN(j)) + 1.5) - 3 * b if w == 0 else -1
def o2(w: Nat, j: Nat, b: Real) -> Real:
    return 2 * b**2 - posi(ow(j))**2 / 2 if w == 0 else 0
def y0(w: Nat, j: Nat) -> Real:
    return -(posi(yz(j))**2) / 2 - 3 * posi(ya(j)) if w == 0 else -1
def y2(w: Nat, j: Nat) -> Real:
    return 2 * posi(ya(j))**2 if w == 0 else 0
def sel(a: Nat, b: Nat) -> Real:
    return 1.0 if a == b else 0.0
def cP(w: Nat, A: Nat, r: Real, R: Real, k: Nat) -> Real:
    return sum(qm_below_gaussian(sel(w, 0) * vc(g), posi(va(g)), 2, r, R, k) if vA(g) == A else 0 for g in range(vn())) + sum(sum(lowG(oc(j, a) * oc(j, b) * o0(w, j, posi(oa(j, b))), oc(j, a) * oc(j, b) * o2(w, j, posi(oa(j, b))), posi(oa(j, a)) + posi(oa(j, b)), r, R, k) for a in range(2) for b in range(2)) if oA(j) == A else 0 for j in range(onn())) + sum(lowG(yc(j)**2 * y0(w, j), yc(j)**2 * y2(w, j), posi(ya(j)) + posi(ya(j)), r, R, k) if yA(j) == A else 0 for j in range(yn()))
@table(2, 5, 4096)
def cell(w: Nat, A: Nat, i: Nat) -> Real:
    r = abs(mesh(i))
    R = abs(mesh(i + 1))
    return cP(w, A, r, R, 0) + sum(min(0, cP(w, A, r, R, k + 1)) for k in range(2)) + sum((sel(w, 0) * yc(j)**2 * posi(yz(j)) * exp(-(posi(ya(j)) + posi(ya(j))) * R**2) / R if 0 < R else 0) if yA(j) == A else 0 for j in range(yn()))
@table(13, 2, 5, 4096)
def seg(d: Nat, w: Nat, A: Nat, i: Nat) -> Real:
    return cell(w, A, i) if d == 0 else min(seg(d - 1, w, A, 2 * i), seg(d - 1, w, A, 2 * i + 1)) if i < 2048 else 0
def lo(d: Nat, w: Nat, A: Nat, i: Nat, p: Real, q: Real) -> Real:
    return seg(d, w, A, i) if d == 0 else lo(d - 1, w, A, 2 * i, p, q) if q < abs(mesh((2 * i + 1) * 2**(d - 1))) else lo(d - 1, w, A, 2 * i + 1, p, q) if abs(mesh((2 * i + 1) * 2**(d - 1))) < p else seg(d, w, A, i) if p < mesh(i * 2**d) and mesh((i + 1) * 2**d - 1) < q else min(lo(d - 1, w, A, 2 * i, p, q), lo(d - 1, w, A, 2 * i + 1, p, q))
def thr(w: Nat) -> Real:
    return ez() if w == 0 else -1
def bx(w: Nat, x: Real, y: Real, z: Real, h: Real) -> Real:
    return sum(lo(12, w, A, 0, sqrt(sum((pick(k, x, y, z) - nX(A, k))**2 for k in range(3))) - 1.74 * h, sqrt(sum((pick(k, x, y, z) - nX(A, k))**2 for k in range(3))) + 1.74 * h) for A in range(5))
def bad(w: Nat, d: Nat, x: Real, y: Real, z: Real, h: Real) -> Nat:
    return 1 if d == 0 else 0 if thr(w) < bx(w, x, y, z, h) else 1 if bx(w, x, y, z, 0) < thr(w) else bad(w, d - 1, x - h / 2, y - h / 2, z - h / 2, h / 2) + bad(w, d - 1, x - h / 2, y - h / 2, z + h / 2, h / 2) + bad(w, d - 1, x - h / 2, y + h / 2, z - h / 2, h / 2) + bad(w, d - 1, x - h / 2, y + h / 2, z + h / 2, h / 2) + bad(w, d - 1, x + h / 2, y - h / 2, z - h / 2, h / 2) + bad(w, d - 1, x + h / 2, y - h / 2, z + h / 2, h / 2) + bad(w, d - 1, x + h / 2, y + h / 2, z - h / 2, h / 2) + bad(w, d - 1, x + h / 2, y + h / 2, z + h / 2, h / 2)
assert all(vA(g) < 5 for g in range(vn())) and all(oA(j) < 5 for j in range(onn())) and all(yA(j) < 5 for j in range(yn()))
assert mesh(0) == 0 and mesh(4096) == 0 and abs(mesh(4095)) < 1000 and all(abs(nX(A, k)) < 24 for A in range(5) for k in range(3))
assert all(thr(w) < sum(cell(w, A, 4095) for A in range(5)) for w in range(2))
assert all(bad(w, 45, 0, 0, 0, 1024) == 0 for w in range(2))

def ks(j: Nat) -> Real: ...
def kw(j: Nat) -> Real: ...
def k0() -> Real: ...
def gn() -> Nat: ...
def gN() -> Nat: ...
def gj(a: Nat) -> Nat: ...
def gA(a: Nat) -> Nat: ...
def gs(a: Nat) -> Real: ...
def gd(a: Nat, k: Nat) -> Real: ...
def CH(k: Nat, a: Nat) -> Real: ...
def gc(k: Nat) -> Real: ...
def hy(A: Nat) -> Real: ...
def cst(A: Nat) -> Real: ...
def gP(a: Nat, k: Nat) -> Real:
    return nX(gA(a), k) if gA(a) < 5 else gd(a, k)
def gex(a: Nat) -> Real:
    return 1 / (posi(ks(gj(a))) + posi(gs(a)))
@table(gN())
def gw(a: Nat) -> Real:
    return posi(kw(gj(a))) / sqrt(posi(ks(gj(a))) + posi(gs(a)))**3
def kex(j: Nat) -> Real:
    return 1 / (posi(ks(j)) + posi(ks(j)))
@table(12)
def kco(j: Nat) -> Real:
    return posi(kw(j)) / sqrt(posi(ks(j)) + posi(ks(j)))**3
@table(gN(), gN())
def gK(a: Nat, b: Nat) -> Real:
    return posi(kw(gj(a))) * (exp(-sum((gP(a, k) - gP(b, k))**2 for k in range(3)) / (posi(gs(a)) + posi(gs(b)))) / sqrt(posi(gs(a)) + posi(gs(b)))**3) if gj(b) == gj(a) else 0
assert all(gj(a) < 12 and (gA(a) < 5 or CH(cnt(3, 0), a) == 0) and all(a < gn() or CH(k, a) == 0 for k in range(cnt(3, 0))) for a in range(gN()))
@table(cnt(3, 0) + 1, gN())
def gL(l: Nat, a: Nat) -> Real:
    return sum(CH(l, b) * gK(a, b) for b in range(gN()))
assert psd(cnt(3, 0) + 1, lambda k, l: (1.0 if k == l else 0.0) + 2 * (sel(k, cnt(3, 0)) * gc(l)) - sum(CH(k, a) * gL(l, a) for a in range(gN())))
kap = 1 - sum(posi(hy(A)) for A in range(5))
assert 0 < kap and gn() <= gN() and wa(0) == 0 and 0 < wn()
def pN(w: Nat) -> Nat: ...
def pms(w: Nat, i: Nat) -> Real:
    return 0 if i == 0 or i == pN(w) else exp(30 * real(i) / real(pN(w)) - 18)
def pO(r: Real, R: Real, k: Nat) -> Real:
    return sum(qm_below_gaussian(wc(w + 1), abs(wa(w + 1)), 3, r, R, k) for w in range(wn() - 1))
def pW(r: Real, R: Real, k: Nat) -> Real:
    return qm_below_poles(0, 1, 2, r, R, k) + sum(qm_below_gaussian(-kco(j), kex(j), 2, r, R, k) for j in range(12))
def lO(r: Real, R: Real) -> Real:
    return pO(r, R, 0) + sum(min(0, pO(r, R, k + 1)) for k in range(3))
def lW(r: Real, R: Real) -> Real:
    return pW(r, R, 0) + sum(min(0, pW(r, R, k + 1)) for k in range(2))
def okp(a: Real, b: Real) -> Real:
    return min(a, a * b - 1)
assert 0 < pN(0) and all(0 < okp(lO(pms(0, i), pms(0, i + 1)) + wc(0), lW(pms(0, i), pms(0, i + 1)) + k0()) for i in range(pN(0)))
def pR(A: Nat, r: Real, R: Real, k: Nat) -> Real:
    return qm_below_poles(posi(hy(A)) / 8, -nZ(A), 2, r, R, k) + sum(qm_below_gaussian(CH(cnt(3, 0), a) * gw(a), gex(a), 2, r, R, k) if gA(a) == A else 0 for a in range(gN())) + sum(qm_below_gaussian(-kap * vc(g), posi(va(g)), 2, r, R, k) if vA(g) == A else 0 for g in range(vn()))
assert 0 < pN(1) and all(cst(A) <= pR(A, pms(1, i), pms(1, i + 1), 0) + sum(min(0, pR(A, pms(1, i), pms(1, i + 1), k + 1)) for k in range(2)) for A in range(5) for i in range(pN(1)))

def rd(k: Nat, p: Nat, q: Nat) -> Real: ...
def rof(t: Nat, A: Nat) -> Nat: ...
def rc(A: Nat, k: Nat) -> Real: ...
def trg(a: Nat, p: Nat, q: Nat) -> Real:
    return L0(a, p, q) if q < p + 1 else 0
def row(t: Nat, A: Nat, p: Nat, q: Nat, k: Nat) -> Real:
    return trg(off(A) + k, p, q) + sg(off(A) + k, 0, 1) * trg(off(A) + k, q, p) if t == 4 else rd(rof(t, A) + k, p, q) - rd(rof(t, A) + k, q, p) if t == 3 else rd(rof(t, A) + k, p, q)
@table(5, 4, fM(), fM(), fM() * fM() + 1)
def rwt(t: Nat, A: Nat, p: Nat, q: Nat, k: Nat) -> Real:
    return row(t, A, p, q, k) if k < cnt(t, A) else 0
@table(5, 4, fM(), fM(), fM(), fM())
def Yh(t: Nat, A: Nat, p: Nat, q: Nat, r: Nat, s: Nat) -> Real:
    return sum(rwt(t, A, p, q, k) * rwt(t, A, r, s, k) for k in range(cnt(t, A))) if r <= p and p < fm(A) and q < fm(A) and s < fm(A) else 0
def YY(t: Nat, A: Nat, p: Nat, q: Nat, r: Nat, s: Nat) -> Real:
    return Yh(t, A, p, q, r, s) if r <= p else Yh(t, A, r, s, p, q)
def PP(A: Nat, p: Nat, q: Nat, r: Nat, s: Nat) -> Real:
    return YY(4, A, p, q, r, s) - YY(0, A, p, q, r, s) + YY(1, A, p, r, s, q) + 2 * YY(1, A, p, s, r, q) - YY(2, A, p, r, s, q) - YY(3, A, p, r, s, q)
def PS(A: Nat, a: Nat, b: Nat) -> Real:
    return PP(A, a // fm(A), a % fm(A), b // fm(A), b % fm(A)) + PP(A, a % fm(A), a // fm(A), b % fm(A), b // fm(A))
assert all(psd(fm(A) * fm(A), lambda a, b: PS(A, a, b)) for A in range(4))
assert all(rA(off(A) + k) == A for A in range(4) for k in range(cnt(4, A)))
assert cnt(3, 1) == 0 and cnt(3, 2) == 0 and cnt(3, 3) == 0
@table(4, fM(), fM())
def xx(A: Nat, p: Nat, r: Nat) -> Real:
    return sum(YY(0, A, p, q, q, r) + YY(0, A, q, p, r, q) - 2 * YY(0, A, p, q, r, q) - 2 * YY(0, A, q, p, q, r) for q in range(fm(A))) + 3 * sum(YY(1, A, p, q, r, q) for q in range(fm(A))) + sum(YY(2, A, p, q, r, q) for q in range(fm(A))) + sum(YY(3, A, p, q, r, q) for q in range(fm(A))) + 2 * sum(row(2, A, p, r, k) * rc(A, k) for k in range(cnt(2, A)))
def xc0(A: Nat) -> Real:
    return sum(4 * YY(0, A, p, q, p, q) - 2 * YY(0, A, p, q, q, p) for p in range(fm(A)) for q in range(fm(A))) + sum(rc(A, k) * rc(A, k) for k in range(cnt(2, A)))

def ox(j: Nat, w: Nat, a: Nat, b: Nat, c: Nat) -> Nat: ...
assert all(0 < oa(j, w) and eat(oE(j, w)) == oA(j) and all(ox(j, w, a, b, c) < nb() and bs(ox(j, w, a, b, c)) == oE(j, w) and bl(ox(j, w, a, b, c), 0) == a and bl(ox(j, w, a, b, c), 1) == b and bl(ox(j, w, a, b, c), 2) == c for a in range(oN(j)) for b in range(oN(j) - a) for c in range(oN(j) - a - b)) for j in range(onn()) for w in range(2))
@table(nb(), onn(), 4, 4, 4)
def ov(i: Nat, j: Nat, a: Nat, b: Nat, c: Nat) -> Real:
    return sum(oc(j, w) * (qm_oscillator(posi(ow(j)), a, p) * qm_oscillator(posi(ow(j)), b, q) * qm_oscillator(posi(ow(j)), c, r)) if ox(j, w, p, q, r) == i else 0 for w in range(2) for p in range(a + 1) for q in range(b + 1) for r in range(c + 1)) if a + b + c < oN(j) else 0
@table(nb(), nb())
def RR(i: Nat, k: Nat) -> Real:
    return sum(0 if ov(i, j, a, b, c) == 0 else posi(ow(j)) * (real(oN(j)) - real(a) - real(b) - real(c)) * (ov(i, j, a, b, c) * ov(k, j, a, b, c)) for j in range(onn()) for a in range(oN(j)) for b in range(oN(j) - a) for c in range(oN(j) - a - b))

def nT() -> Nat: ...
def sn(s: Nat) -> Nat: ...
def sL(s: Nat) -> Nat: ...
def sf(s: Nat, a: Nat) -> Nat: ...
def sp(i: Nat) -> Nat: ...
def hd(u: Nat) -> Real: ...
def hs(i: Nat) -> Real: ...
def pn() -> Nat: ...
def pg(u: Nat) -> Nat: ...
def pf(u: Nat) -> Nat: ...
def px(g: Nat, f: Nat) -> Nat: ...
@table(nT(), 7)
def kc(i: Nat, r: Nat) -> Real:
    return ea(bs(i)) * (2 * real(bl(i, 0) + bl(i, 1) + bl(i, 2)) + 3) - ez() if r == 0 else -real(bl(i, r - 1)) * (real(bl(i, r - 1)) - 1) / 2 if r < 4 else -2 * ea(bs(i))**2
@table(vn())
def ve(g: Nat) -> Real:
    return posi(va(g))
@table(vn(), vn(), 3)
def qX(g: Nat, f: Nat, k: Nat) -> Real:
    return (ve(g) * nX(vA(g), k) + ve(f) * nX(vA(f), k)) / (ve(g) + ve(f))
@table(vn(), vn())
def qc(g: Nat, f: Nat) -> Real:
    return 2 * hw(g, f) * vc(g) * vc(f) * exp(-(ve(g) * ve(f) / (ve(g) + ve(f))) * sum((nX(vA(g), k) - nX(vA(f), k))**2 for k in range(3)))
tiny = sum(0 if px(g, f) < pn() else abs(qc(g, f)) for g in range(vn()) for f in range(g + 1))
assert all(pg(u) < vn() and pf(u) < pg(u) + 1 and px(pg(u), pf(u)) == u for u in range(pn()))
assert all(pn() <= px(g, f) or (pg(px(g, f)) == g and pf(px(g, f)) == f) for g in range(vn()) for f in range(g + 1))
@table(3, pn())
def za(m: Nat, u: Nat) -> Real:
    return 0 if m == 0 else (ve(u) if u < vn() else 0) if m == 1 else ve(pg(u)) + ve(pf(u))
def zc(m: Nat, u: Nat) -> Real:
    return 1 if m == 0 else vc(u) if m == 1 else qc(pg(u), pf(u))
def zX(m: Nat, u: Nat, k: Nat) -> Real:
    return 0 if m == 0 else (nX(vA(u), k) if u < vn() else 0) if m == 1 else qX(pg(u), pf(u), k)
def zn(m: Nat) -> Nat:
    return 1 if m == 0 else vn() if m == 1 else pn()
@table(3, 5, pn())
def zd(m: Nat, A: Nat, u: Nat) -> Real:
    return za(m, u) * sum((nX(A, k) - zX(m, u, k))**2 for k in range(3))
@table(3, 3, pn())
def zm(m: Nat, k: Nat, u: Nat) -> Real:
    return 2 * za(m, u) * zX(m, u, k)
@table(nsh(), nsh())
def sd(s: Nat, t: Nat) -> Real:
    return ea(s) * ea(t) * sum((ec(s, k) - ec(t, k))**2 for k in range(3))
tpi = 2 * pi
def zh(m: Nat, s: Nat, t: Nat, u: Nat) -> Real:
    return 0.5 / (ea(s) + ea(t) + za(m, u))
def zK(m: Nat, s: Nat, t: Nat, u: Nat, h: Real) -> Real:
    return zc(m, u) * (exp(-2 * h * (sd(s, t) + ea(s) * zd(m, eat(s), u) + ea(t) * zd(m, eat(t), u))) * sqrt(tpi * h)**3)
def hdd(i: Nat, j: Nat) -> Real:
    return hd(max(i, j) * (max(i, j) + 1) // 2 + min(i, j))
def blk(s: Nat, t: Nat) -> Real:
    @table(zn(0))
    def th0(u: Nat) -> Real:
        return zh(0, s, t, u)
    @table(zn(0))
    def tk0(u: Nat) -> Real:
        return zK(0, s, t, u, th0(u))
    @table(3, sL(s) + 3, sL(t) + 3, zn(0))
    def tx0(k: Nat, i: Nat, j: Nat, u: Nat) -> Real:
        return ax(s, t, k, i, j, th0(u), zm(0, k, u))
    def tv0(i: Nat, r: Nat, j: Nat, q: Nat) -> Real:
        return sum(tk0(u) * tx0(0, el(i, r, 0), el(j, q, 0), u) * tx0(1, el(i, r, 1), el(j, q, 1), u) * tx0(2, el(i, r, 2), el(j, q, 2), u) for u in range(zn(0)))
    @table(zn(1))
    def th1(u: Nat) -> Real:
        return zh(1, s, t, u)
    @table(zn(1))
    def tk1(u: Nat) -> Real:
        return zK(1, s, t, u, th1(u))
    @table(3, sL(s) + 3, sL(t) + 3, zn(1))
    def tx1(k: Nat, i: Nat, j: Nat, u: Nat) -> Real:
        return ax(s, t, k, i, j, th1(u), zm(1, k, u))
    def tv1(i: Nat, r: Nat, j: Nat, q: Nat) -> Real:
        return sum(tk1(u) * tx1(0, el(i, r, 0), el(j, q, 0), u) * tx1(1, el(i, r, 1), el(j, q, 1), u) * tx1(2, el(i, r, 2), el(j, q, 2), u) for u in range(zn(1)))
    @table(zn(2))
    def th2(u: Nat) -> Real:
        return zh(2, s, t, u)
    @table(zn(2))
    def tk2(u: Nat) -> Real:
        return zK(2, s, t, u, th2(u))
    @table(3, sL(s) + 1, sL(t) + 1, zn(2))
    def tx2(k: Nat, i: Nat, j: Nat, u: Nat) -> Real:
        return ax(s, t, k, i, j, th2(u), zm(2, k, u))
    def tv2(i: Nat, r: Nat, j: Nat, q: Nat) -> Real:
        return sum(tk2(u) * tx2(0, el(i, r, 0), el(j, q, 0), u) * tx2(1, el(i, r, 1), el(j, q, 1), u) * tx2(2, el(i, r, 2), el(j, q, 2), u) for u in range(zn(2)))
    def er(i: Nat, j: Nat) -> Real:
        return abs(sum(kc(i, r) * kc(j, q) * tv0(i, r, j, q) for r in range(7) for q in range(7)) + sum(kc(i, r) * tv1(i, r, j, 0) + kc(j, r) * tv1(i, 0, j, r) for r in range(7)) + tv2(i, 0, j, 0) - hdd(i, j)) / (posi(hs(i)) * posi(hs(j)))
    return sum(er(sf(s, a), sf(t, b)) for a in range(sn(s)) for b in range(sn(t)))
assert nT() <= nb() and all(bs(i) < nsh() and sp(i) < sn(bs(i)) and sf(bs(i), sp(i)) == i for i in range(nT()))
assert all(sn(s) == 0 or sn(t) == 0 or blk(s, t) < 1 for s in range(nsh()) for t in range(s + 1))
@table(nsh(), nsh(), vn())
def h1(s: Nat, t: Nat, u: Nat) -> Real:
    return zh(1, s, t, u)
@table(nsh(), nsh(), vn())
def K1(s: Nat, t: Nat, u: Nat) -> Real:
    return zK(1, s, t, u, h1(s, t, u))
@table(nb(), nT())
def Hh(j: Nat, i: Nat) -> Real:
    s = bs(i)
    t = bs(j)
    return sum(kc(i, r) * I3(i, r, j, 0, 0, 0, 0, 0) for r in range(7)) + sum(K1(s, t, u) * ax(s, t, 0, el(i, 0, 0), el(j, 0, 0), h1(s, t, u), zm(1, 0, u)) * ax(s, t, 1, el(i, 0, 1), el(j, 0, 1), h1(s, t, u), zm(1, 1, u)) * ax(s, t, 2, el(i, 0, 2), el(j, 0, 2), h1(s, t, u), zm(1, 2, u)) for u in range(zn(1)))
def dlt() -> Real: ...
def Od(u: Nat) -> Real: ...
def Td(a: Nat, k: Nat) -> Real: ...
def rg(a: Nat) -> Real: ...
def Oo(k: Nat, i: Nat) -> Real:
    return Od(k * (k + 1) // 2 + i)
@table(nb(), nT())
def T1(i: Nat, a: Nat) -> Real:
    return sum(Td(a, i + k) * Oo(i + k, i) for k in range(nb() - i))
@table(nb(), nT())
def TT(i: Nat, a: Nat) -> Real:
    return sum(T1(i, a + k) * Oo(a + k, a) for k in range(nT() - a))
@table(nb(), nb())
def Si(i: Nat, j: Nat) -> Real:
    return sum(Oo(i + k, i) * Oo(i + k, j) for k in range(nb() - i)) if j <= i else 0
@table(nb(), nb())
def HT(i: Nat, j: Nat) -> Real:
    return sum(TT(i, a) * Hh(j, a) for a in range(nT()))
@table(nb(), nb())
def HU(i: Nat, j: Nat) -> Real:
    return HT(i, j) + sel(i, j) * dlt() + (rg(j) * TT(i, j) if j < nT() else 0)
@table(nb(), nb())
def Sj(i: Nat, j: Nat) -> Real:
    return Si(max(i, j), min(i, j))
@table(nb(), nb())
def ZZ(i: Nat, j: Nat) -> Real:
    return -sum(HU(i, k) * Sj(j, k) for k in range(nb()))
@table(nb(), nb())
def ZW(i: Nat, j: Nat) -> Real:
    return (sum(ZZ(i, k) * SS(j, k) for k in range(nb())) + 2 * HT(i, j)) / posi(dlt())
@table(nT(), nb())
def RS(a: Nat, i: Nat) -> Real:
    return sum(0 if RR(i, k) == 0 else SS(a, k) * RR(i, k) for k in range(nb()))
@table(nT(), nT())
def Bm(a: Nat, b: Nat) -> Real:
    return Hh(a, b) + sum(SS(a, i) * RS(b, i) for i in range(nb())) + 1 / posi(dlt()) * (hdd(a, b) + (real(nT()) * posi(hs(a))**2 if a == b else 0) + tiny * SS(a, b))
@table(nb(), nT())
def BT(i: Nat, a: Nat) -> Real:
    return sum(TT(i, b) * Bm(a, b) for b in range(nT())) - 2 * RS(a, i)
def QQ(i: Nat, j: Nat) -> Real:
    return RR(i, j) + 2 * ZZ(i, j) + sum(TT(i, a) * BT(j, a) for a in range(nT())) + sum(ZZ(i, k) * ZW(j, k) for k in range(nb()))

def xt(p: Nat, i: Nat) -> Real: ...
def xl(p: Nat) -> Real: ...
@table(fm(0), fm(0), gn())
def xg(p: Nat, q: Nat, a: Nat) -> Real:
    return sum(row(3, 0, p, q, k) * (CH(k, a) * gw(a)) for k in range(cnt(3, 0)))
@table(gn(), fn(0), fm(0))
def xC(a: Nat, i: Nat, p: Nat) -> Real:
    return sum(xg(p, q, a) * fU(0, q, i) for q in range(fm(0)))
@table(gn(), gn(), 3)
def xP(a: Nat, b: Nat, k: Nat) -> Real:
    return (gex(a) * gP(a, k) + gex(b) * gP(b, k)) / (gex(a) + gex(b))
@table(gn(), gn())
def xK(a: Nat, b: Nat) -> Real:
    return exp(-(gex(a) * gex(b) / (gex(a) + gex(b))) * sum((gP(a, k) - gP(b, k))**2 for k in range(3)))
@table(gn(), gn(), fn(0), fn(0))
def xI(a: Nat, b: Nat, i: Nat, j: Nat) -> Real:
    return xK(a, b) * I3(fi(0, i), 0, fi(0, j), 0, gex(a) + gex(b), xP(a, b, 0), xP(a, b, 1), xP(a, b, 2)) if b <= a else 0
@table(nb(), gn(), fn(0))
def xJ(j: Nat, a: Nat, i: Nat) -> Real:
    return I3(fi(0, i), 0, j, 0, gex(a), gP(a, 0), gP(a, 1), gP(a, 2))
def xE(p: Nat) -> Real:
    return sum(xC(a, i, p) * sum(xC(b, j, p) * (xI(a, b, i, j) if b <= a else xI(b, a, j, i)) for b in range(gn()) for j in range(fn(0))) for a in range(gn()) for i in range(fn(0))) + (-2) * sum(xt(p, j) * sum(xC(a, i, p) * xJ(j, a, i) for a in range(gn()) for i in range(fn(0))) for j in range(nb())) + sum(xt(p, i) * sum(xt(p, j) * SS(i, j) for j in range(nb())) for i in range(nb()))

def nO() -> Nat: ...
def oo(k: Nat, i: Nat) -> Real: ...
@table(4, fM(), nb())
def fB(A: Nat, p: Nat, i: Nat) -> Real:
    return sum(fU(A, p, a) if fi(A, a) == i else 0 for a in range(fn(A)))
@table(4, fM(), nb())
def fX(A: Nat, p: Nat, i: Nat) -> Real:
    return sum(xx(A, p, q) * fB(A, q, i) for q in range(fm(A)))
def MM(i: Nat, j: Nat) -> Real:
    return sum(oo(k, i) * oo(k, j) for k in range(nO())) - kap * QQ(i, j) - 0.5 * sum(fB(A, p, i) * fX(A, p, j) for A in range(4) for p in range(fm(A))) - sum(xt(p, i) * fB(0, p, j) + posi(xl(p)) * (fB(0, p, i) * fB(0, p, j)) for p in range(fm(0)))
assert show(hUp() - (eNuc - 7.5 * sum(kco(j) for j in range(12)) - 105 * k0() - 0.5 - gc(cnt(3, 0)) + 15 * (sum(cst(A) for A in range(5)) + kap * (ez() - posi(dlt()))) - 0.5 * sum(xc0(A) for A in range(4)) - sum(xE(p) / (2 * posi(xl(p))) for p in range(fm(0))) - 2 * sum(sum(oo(k, i) * sum(oo(k, j) * SS(i, j) for j in range(nb())) for i in range(nb())) for k in range(nO())))) < 2.0539
assert psd(nb(), lambda i, j: MM(i, j))
```

The certificate's arrays, by value or by size: hn = 86; ha: 86; hA: 86 × 3; hC: 2 × 8 × 86; hUp = -47.496282549791275; nb = 903; nsh = 187; ea0: 187; eat: 187; bs: 903; bl: 903 × 3; fM = 30; fn = [75, 63, 63, 63]; fm = [30, 23, 23, 23]; fi: 4 × 75; fC: 4 × 30 × 75; wn = 16; wa: 16; wc: 16; k0 = 0.002055496152274459; pN = [200000, 50000]; u1: 16 × 4726; u2: 16 × 4726; us: 16 × 4726; s1: 16 × 256; s2: 16 × 256; ux: 16 × 75 × 75; uH = [1425, 2363, 2363, 2363, 0, 1008, 1985, 1985, 0, 0, 1008, 1985, 0, 0, 0, 1008]; uS = [256, 252, 252, 252, 0, 95, 144, 144, 0, 0, 95, 144, 0, 0, 0, 95]; Ld: 2487 × 465; rA: 2487; rS: 2487; rd: 2430 × 30 × 30; rof: 5 × 4; cnt = [[48, 16, 14, 15], [614, 380, 367, 391], [203, 113, 105, 124], [40, 0, 0, 0], [900, 529, 529, 529]]; rc: 4 × 203; ks: 12; kw: 12; gn = 62; gN = 242; gj: 242; gA: 242; gs: 242; gd: 242 × 3; CH: 41 × 242; gc: 41; hy = [0.00012, 4e-05, 4e-05, 4e-05, 2.5e-05]; cst = [-0.0012303492854400812, -0.0016029826985114912, -0.0009703226654729766, -0.0015985270383005073, -0.000581603814721774]; vn = 114; va: 114; vc: 114; vA: 114; ez = -0.01222441077230596; onn = 130; oA: 130; oN: 130; ow: 130; oE: 130 × 2; oc: 130 × 2; ox: 130 × 2 × 4 × 4 × 4; yn = 6; yA = [0, 1, 2, 3, 4, 4]; yz = [22.5, 13.5, 13.5, 13.5, 4.5, 7.0]; ya = [40.0, 16.0, 16.0, 16.0, 2.0, 4.0]; yc: 6; mesh: 4097; nT = 633; sn: 187; sf: 187 × 20; sL: 187; sp: 633; hd: 200661; hs: 633; pn = 4828; pg: 4828; pf: 4828; px: 114 × 114; dlt = 0.04101148908975156; Td: 633 × 903; nO = 9; ….

The calls to `show` printed:

```text
[-47.49628354979153672760209 +/- 2.80e-24]
[2.052495522253701213560838 +/- 4.53e-25]
```

## Proof

Comments that start with `-->` or `/->` are Lean's own output: what is new in the first goal and its hypotheses before the next tactic, apart from very long entries. In them, … is a subterm that hasn't changed since that goal or hypothesis was last shown.

```lean
-- Left out here: 1366 repetitive declarations (Config, unit, unitOf, …, green₁).
section
noncomputable section
open QM Finset Filter Topology
theorem int_two {f : Space → Space → ℝ} (h : Integrable fun x : Config 2 => f (x 0) (x 1)) :
    ∫ x : Config 2, f (x 0) (x 1) = ∫ x, ∫ y, f x y := by
  have m := volume_preserving_finTwoArrow Space
  have := (m.integrable_comp_emb (MeasurableEquiv.measurableEmbedding _) (g := fun p => f p.1 p.2)).1 h
  exact (m.integral_comp' (fun p => f p.1 p.2)).trans (integral_prod _ this)
theorem rep_two {f g : Space → ℝ} (hf : Rapid f) (hg : Rapid g) :
    Integrable fun x : Config 2 => f (x 0) * g (x 1) / ‖x 0 - x 1‖ := by
  have : Rapid fun x : Config 2 => f (x 0) * g (x 1) := by
    simpa using Rapid.prod (u := ![f,g]) (by simp [Fin.forall_fin_two, *])
  have h : ∀ F : Config 2 → ℝ, Rapid F → Integrable fun x => F x / ‖x 0 - x 1‖ := by intro F _; /-> F : Config 2 → ℝ;  a✝ : Rapid F -/ fun_prop
  exact h _ this
def Rp (f g : Space → ℝ) := ∫ x, ∫ y, f x * g y / ‖x - y‖
theorem Rp_sum {ι} (s : Finset ι) (f : ι → Space → ℝ) (h : ∀ i, Rapid (f i)) :
    Rp (fun x => ∑ i ∈ s, f i x) (fun x => ∑ i ∈ s, f i x) = ∑ i ∈ s, ∑ j ∈ s, Rp (f i) (f j) := by
  have e : ∀ f g, Rapid f → Rapid g → Rp f g = ∫ x : Config 2, f (x 0) * g (x 1) / ‖x 0 - x 1‖ :=
    fun f g a b => (int_two (f := fun x y => f x * g y / ‖x - y‖) (rep_two a b)).symm
  rw [e _ _ (by fun_prop) (by fun_prop)]
  --> ⊢ ∫ (x : Config 2), ((∑ i ∈ s, f i (x 0)) * ∑ i ∈ s, f i (x 1)) / ‖x 0 - x 1‖ = ∑ i ∈ s, ∑ j ∈ s, Rp (f i) (f j)
  simp only [sum_mul_sum, sum_div, e _ _ (h _) (h _), ← sum_product']
  --> ⊢ ∫ (x : Config 2), ∑ i ∈ s ×ˢ s, f i.1 (x 0) * f i.2 (x 1) / ‖x 0 - x 1‖ = ∑ x ∈ s ×ˢ s, ∫ (x_1 : Config 2), f x.1 (x_1 0) * f x.2 (x_1 1) / ‖x_1 0 - x_1 1‖
  exact integral_finsetSum _ fun _ _ => rep_two (h _) (h _)
abbrev Mol := molecule 15 8 nuclei
def HFe (α β : ℕ → (Space → ℝ)) := hartreeFock nuclei (fun i : Fin 8 => α i) (fun i : Fin 7 => β i)
def Vn (r : Space) : ℝ := (nuclei.map fun n => n.1 / ‖r - n.2‖).sum
@[fun_prop] theorem Vn_w : Weight Vn := by unfold Vn; simp only [nuclei, List.map, List.sum_cons, List.sum_nil]; /-> ⊢ Weight fun r => 5 / ‖r - !₂[-0.923, 0.155, 33e-3]‖ + (3 / ‖r - !₂[0.632, 1.594, 3.451]‖ + (3 / ‖r - !₂[1.035, -3.078, -0.183]‖ + (3 / ‖r - !₂[0.592, 1.84, -3.312]‖ + (1 / ‖r - !₂[-2.162, -1.844, -3e-2]‖ + 0)))) -/ fun_prop
theorem ge_form (f) : gradientEnergy f = form₁ (fun _ => 0) f f := by simp [gradientEnergy, form₁, pd, unit, sq]
theorem HFe_eq {α β : ℕ → Space → ℝ} (a : Orbitals 8 α) (b : Orbitals 7 β) : Mol.energy (occupy 15 8 α β) = HFe α β := by
  have ha (i : Fin 8) := a.trial i i.2
  --> ha : ∀ (i : Fin 8), Trial (α ↑i)
  have hb (i : Fin 7) := b.trial i i.2
  --> hb : ∀ (i : Fin 7), Trial (β ↑i)
  have E : Elements (form Mol) (nuclearRepulsion nuclei) (form₁ fun y => -Vn y) Rp := elements_molecule 15 8 nuclei
  rw [← form_self, E.single a b rfl]
  have h1 : ∀ f, Trial f → form₁ (fun y => -Vn y) f f = gradientEnergy f - ∫ x, Vn x * f x ^ 2 := by
    intro f h
    --> f : Space → ℝ;  h : Trial f
    rw [ge_form, form₁_self (by fun_prop) h, form₁_self (by fun_prop) h]; /-> ⊢ (∫ (x : Space), gradSq f x) / 2 + ∫ (x : Space), -Vn x * f x ^ 2 = ((∫ (x : Space), gradSq f x) / 2 + ∫ (x : Space), 0 * f x ^ 2) - ∫ (x : Space), Vn x * f x ^ 2 -/ simp [integral_neg, sub_eq_add_neg]
  have h2 := Rp_sum univ (Sum.elim (fun i : Fin 8 => α i * α i) (fun i : Fin 7 => β i * β i)) (by
    --> ⊢ ∀ (i : Fin 8 ⊕ Fin 7), Rapid (Sum.elim (fun i => α ↑i * α ↑i) (fun i => β ↑i * β ↑i) i)
    rintro (i|i)
    --> i : Fin 8  ⊢ Rapid (Sum.elim (fun i => α ↑i * α ↑i) (fun i => β ↑i * β ↑i) (Sum.inl i))
    · have := ha i; show Rapid fun x => α i x * α i x; /-> this : Trial (α ↑i) -/ fun_prop
    --> i : Fin 7  ⊢ Rapid (Sum.elim (fun i => α ↑i * α ↑i) (fun i => β ↑i * β ↑i) (Sum.inr i))
    · have := hb i; show Rapid fun x => β i x * β i x; /-> this : Trial (β ↑i) -/ fun_prop)
  --> h2 : (Rp (fun x => ∑ i, Sum.elim (fun i => α ↑i * α ↑i) (fun i => β ↑i * β ↑i) i x) fun x => ∑ i, Sum.elim (fun i => α ↑i * α ↑i) (fun i => β ↑i * β ↑i) i x) = ∑ i, ∑ j, Rp (Sum.elim (fun i => α ↑i * α ↑i) (fun i => β ↑i * β ↑i) i) (Sum.elim (fun i => α ↑i * α ↑i) (fun i => β ↑i * β ↑i) j)
  --> ⊢ (long)
  have h3 : ∫ r, Vn r * (∑ i : Fin 8, α i r ^ 2 + ∑ i : Fin 7, β i r ^ 2) = (∑ i : Fin 8, ∫ r, Vn r * α i r ^ 2) + ∑ i : Fin 7, ∫ r, Vn r * β i r ^ 2 := by
    have k : ∀ f, Trial f → Integrable fun r => Vn r * f r ^ 2 := by intro f _; /-> f : Space → ℝ;  a✝ : Trial f -/ fun_prop
    simp only [mul_add, mul_sum]
    --> ⊢ ∫ (r : Space), ∑ i, Vn r * α (↑i) r ^ 2 + ∑ i, Vn r * β (↑i) r ^ 2 = …
    rw [integral_add (integrable_finsetSum _ fun i _ => k _ (ha i)) (integrable_finsetSum _ fun i _ => k _ (hb i)), integral_finsetSum _ fun i _ => k _ (ha i), integral_finsetSum _ fun i _ => k _ (hb i)]
  have h4 (f) : selfRepulsion f = Rp f f / 2 := rfl
  have h5 (f g : (Space → ℝ)) : Rp (f*g) (g*f) = selfRepulsion (f*g) * 2 := by rw [h4, mul_comm g]; /-> ⊢ Rp (f * g) (f * g) = Rp (f * g) (f * g) / 2 * 2 -/ ring
  have h6 (f) : electrostatic nuclei f = nuclearRepulsion nuclei + Rp f f / 2 - ∫ r, Vn r * f r := rfl
  simp only [Fintype.sum_sum_type, Sum.elim_inl, Sum.elim_inr, Pi.mul_apply, sum_add_distrib] at h2
  --> h2 : (Rp (fun x => ∑ a₁, α (↑a₁) x * α (↑a₁) x + ∑ a₂, β (↑a₂) x * β (↑a₂) x) fun x => ∑ a₁, α (↑a₁) x * α (↑a₁) x + ∑ a₂, β (↑a₂) x * β (↑a₂) x) = ∑ a₁, ∑ a₁_1, Rp (α ↑a₁ * α ↑a₁) (α ↑a₁_1 * α ↑a₁_1) + ∑ a₂, ∑ a₁, Rp (β ↑a₂ * β ↑a₂) (α ↑a₁ * α ↑a₁) + (∑ a₁, ∑ a₂, Rp (α ↑a₁ * α ↑a₁) (β ↑a₂ * β ↑a₂) + ∑ a₂, ∑ a₂_1, Rp (β ↑a₂ * β ↑a₂) (β ↑a₂_1 * β ↑a₂_1))
  --> ⊢ (long)
  simp only [HFe, hartreeFock, oneSpin, h6, h3, sum_range, h1 _ (ha _), h1 _ (hb _), h5, sum_sub_distrib, ← sum_mul]
  simp only [sq, h2]; ring
def HFset := {E | ∃ (α : Fin 8 → Space → ℝ) (β : Fin 7 → Space → ℝ),
    AreOrbitals α ∧ AreOrbitals β ∧ E = hartreeFock nuclei α β}
theorem ext_orb {n} {α : Fin n → (Space → ℝ)} (h : AreOrbitals α) : ∃ a, Orbitals n a ∧ α = fun i : Fin n => a i := by
  refine ⟨fun i => if h : i < n then α ⟨i,h⟩ else 0, ⟨fun i hi => ?_, fun i hi j hj => ?_⟩, by simp⟩
  --> i : ℕ;  hi : i < n  ⊢ Trial (if h : i < n then α ⟨i, h⟩ else 0)
  · simpa [hi] using Test.trial ⟨(h.1 ⟨i,hi⟩).1, (h.1 _).2⟩
  --> i : ℕ;  hi : i < n;  j : ℕ;  hj : j < n
  --> ⊢ ∫ (y : Space), (if h : i < n then α ⟨i, h⟩ else 0) y * (if h : j < n then α ⟨j, h⟩ else 0) y = if i = j then 1 else 0
  · simp [hi, hj, h.2]
theorem HF_low : ∀ E ∈ HFset, Mol.groundEnergy ≤ E := by
  rintro _ ⟨α, β, a0, b0, rfl⟩
  --> α : Fin 8 → Space → ℝ;  β : Fin 7 → Space → ℝ;  a0 : AreOrbitals α;  b0 : AreOrbitals β
  --> ⊢ Mol.groundEnergy ≤ hartreeFock nuclei α β
  obtain ⟨α, a, rfl⟩ := ext_orb a0
  --> α : ℕ → Orbital;  a : Orbitals 8 α;  a0 : AreOrbitals fun i => α ↑i
  --> ⊢ Mol.groundEnergy ≤ hartreeFock nuclei (fun i => α ↑i) β
  obtain ⟨β, b, rfl⟩ := ext_orb b0
  --> β : ℕ → Orbital;  b : Orbitals 7 β;  b0 : AreOrbitals fun i => β ↑i
  --> ⊢ Mol.groundEnergy ≤ hartreeFock nuclei (fun i => α ↑i) fun i => β ↑i
  obtain ⟨t, p, n⟩ := occupy_spec (N := 15) a b rfl
  --> t : Trial (occupy 15 8 α β);  p : Pauli 8 (occupy 15 8 α β)
  --> n : ∫ (x : Config 15), occupy 15 8 α β x ^ 2 = 1
  refine (regular_molecule _ _ _).groundEnergy_le ((smoothable_pauli 8).admits t p) (by rw [n]; simp) ?_
  --> ⊢ (molecule 15 8 nuclei).energy (occupy 15 8 α β) ≤ (hartreeFock nuclei (fun i => α ↑i) fun i => β ↑i) * ∫ (x : Config 15), occupy 15 8 α β x ^ 2
  rw [n, mul_one]; /-> ⊢ (molecule 15 8 nuclei).energy (occupy 15 8 α β) ≤ hartreeFock nuclei (fun i => α ↑i) fun i => β ↑i -/ exact (HFe_eq a b).le
theorem conv_seq {F f} (h : Converges (E := Space) F f) {c : ℕ → ℝ} {d} (t : Tendsto c atTop (𝓝 d)) :
    Converges (fun n x => c n * F n x) fun x => d * f x := by
  refine ⟨fun n => (h.1 n).const_mul _, fun k => ?_, h.3.mono fun x hx => t.mul hx⟩
  obtain ⟨C, hC⟩ := h.2 k
  obtain ⟨B, hB⟩ := t.abs.bddAbove_range
  refine ⟨B * C, fun n x => ?_⟩
  rw [abs_mul, mul_left_comm]
  exact mul_le_mul (hB ⟨n, rfl⟩) (hC n x) (by positivity) ((abs_nonneg _).trans (hB ⟨n, rfl⟩))
theorem app_seq {F f} (h : Approximates (E := Space) F f) {c : ℕ → ℝ} {d} (t : Tendsto c atTop (𝓝 d)) :
    Approximates (fun n x => c n * F n x) fun x => d * f x := by
  refine ⟨fun n => by have := h.1 n; fun_prop, h.2.const_mul _, conv_seq h.3 t, fun v => ?_⟩
  convert conv_seq (h.4 v) t using 1 <;> (ext; simp only [pd_const_mul])
theorem app_orb {φ} (n) (h : Orbitals n φ) : ∃ F : ℕ → ℕ → (Space → ℝ), (∀ i < n, Approximates (F i) (φ i)) ∧
    ∀ᶠ m in atTop, ∀ i < n, ∀ j < n, ∫ x, F i m x * F j m x = if i = j then 1 else 0 := by
  induction n with
  --> h : Orbitals 0 φ
  --> ⊢ ∃ F, (∀ i < 0, Approximates (F i) (φ i)) ∧ ∀ᶠ (m : ℕ) in atTop, ∀ i < 0, ∀ j < 0, …
  | zero => simp
  | succ n ih =>
    --> ih : Orbitals n φ → ∃ F, (∀ i < n, Approximates (F i) (φ i)) ∧ ∀ᶠ (m : ℕ) in atTop, ∀ i < n, ∀ j < n, ∫ (x : Space), F i m x * F j m x = if i = j then 1 else 0
    --> h : Orbitals (n + 1) φ
    --> ⊢ ∃ F, (∀ i < n + 1, Approximates (F i) (φ i)) ∧ ∀ᶠ (m : ℕ) in atTop, ∀ i < n + 1, ∀ j < n + 1, …
    obtain ⟨F, a, o⟩ := ih ⟨fun i _ => h.1 i (by omega), fun i _ j _ => h.2 i (by omega) j (by omega)⟩
    --> F : ℕ → ℕ → Space → ℝ;  a : ∀ i < n, Approximates (F i) (φ i)
    --> o : ∀ᶠ (m : ℕ) in atTop, ∀ i < n, ∀ j < n, ∫ (x : Space), F i m x * F j m x = if i = j then 1 else 0
    have : ∀ k ≤ n, ∃ G, Approximates G (φ n) ∧ ∀ᶠ m in atTop, ∀ i < k, ∫ x, G m x * F i m x = 0 := by
      intro k
      --> k : ℕ
      --> ⊢ k ≤ n → ∃ G, Approximates G (φ n) ∧ ∀ᶠ (m : ℕ) in atTop, ∀ i < k, ∫ (x : Space), G m x * F i m x = 0
      induction k with
      --> ⊢ 0 ≤ n → ∃ G, Approximates G (φ n) ∧ ∀ᶠ (m : ℕ) in atTop, ∀ i < 0, ∫ (x : Space), G m x * F i m x = 0
      | zero => simpa using (h.1 n (by omega)).exists_approximates
      | succ k ih =>
        --> ih : k ≤ n → ∃ G, Approximates G (φ n) ∧ ∀ᶠ (m : ℕ) in atTop, ∀ i < k, ∫ (x : Space), G m x * F i m x = 0
        --> ⊢ k + 1 ≤ n → ∃ G, Approximates G (φ n) ∧ ∀ᶠ (m : ℕ) in atTop, ∀ i < k + 1, ∫ (x : Space), G m x * F i m x = 0
        intro hk
        --> hk : k + 1 ≤ n
        obtain ⟨G, g, e⟩ := ih (by omega)
        --> G : ℕ → Space → ℝ;  g : Approximates G (φ n)
        --> e : ∀ᶠ (m : ℕ) in atTop, ∀ i < k, ∫ (x : Space), G m x * F i m x = 0
        have t := (g.3.mul (a k hk).3).integral.neg
        --> t : Tendsto (fun x => -∫ (x_1 : Space), G x x_1 * F k x x_1) atTop (𝓝 (-∫ (x : Space), φ n x * φ k x))
        rw [h.2 n (by omega) k (by omega), if_neg (by omega)] at t
        --> t : Tendsto (fun x => -∫ (x_1 : Space), G x x_1 * F k x x_1) atTop (𝓝 (-0))
        have b := g.add (app_seq (a k hk) t)
        --> b : Approximates (fun n x => G n x + (-∫ (x : Space), G n x * F k n x) * F k n x) fun x => φ n x + -0 * φ k x
        simp only [neg_zero, zero_mul, add_zero] at b
        --> b : Approximates (fun n x => G n x + (-∫ (x : Space), G n x * F k n x) * F k n x) fun x => φ n x
        refine ⟨_, b, ?_⟩
        --> ⊢ ∀ᶠ (m : ℕ) in atTop, ∀ i < k + 1, ∫ (x : Space), (G m x + (-∫ (x : Space), G m x * F k m x) * F k m x) * F i m x = 0
        filter_upwards [o, e] with m o e i hi
        --> m : ℕ;  o : ∀ i < n, ∀ j < n, ∫ (x : Space), F i m x * F j m x = if i = j then 1 else 0
        --> e : ∀ i < k, ∫ (x : Space), G m x * F i m x = 0;  i : ℕ;  hi : i < k + 1
        have := g.1 m; have := (a k hk).1 m; have := (a i (by omega)).1 m
        --> this✝¹ : Test (G m);  this✝ : Test (F k m);  this : Test (F i m)
        simp only [add_mul, mul_assoc]
        --> ⊢ ∫ (x : Space), G m x * F i m x + (-∫ (x : Space), G m x * F k m x) * (F k m x * F i m x) = 0
        rw [integral_add (by fun_prop) (by fun_prop), integral_const_mul, o k hk i (by omega)]
        --> ⊢ ((∫ (a : Space), G m a * F i m a) + (-∫ (x : Space), G m x * F k m x) * if k = i then 1 else 0) = 0
        split_ifs with c
        --> c : k = i  ⊢ (∫ (a : Space), G m a * F i m a) + (-∫ (x : Space), G m x * F k m x) * 1 = 0
        · simp [c]
        --> c : ¬k = i  ⊢ (∫ (a : Space), G m a * F i m a) + (-∫ (x : Space), G m x * F k m x) * 0 = 0
        · simp [e i (by omega)]
    obtain ⟨G, g, e⟩ := this n le_rfl
    --> G : ℕ → Space → ℝ;  g : Approximates G (φ n)
    --> e : ∀ᶠ (m : ℕ) in atTop, ∀ i < n, ∫ (x : Space), G m x * F i m x = 0
    have t := (g.3.mul g.3).integral
    --> t : Tendsto (fun n => ∫ (x : Space), G n x * G n x) atTop (𝓝 (∫ (x : Space), φ n x * φ n x))
    rw [h.2 n (by omega) n (by omega), if_pos rfl] at t
    --> t : Tendsto (fun n => ∫ (x : Space), G n x * G n x) atTop (𝓝 1)
    have b := app_seq g (t.sqrt.inv₀ (by simp))
    --> b : Approximates (fun n x => (√(∫ (x : Space), G n x * G n x))⁻¹ * G n x) fun x => (√1)⁻¹ * φ n x
    refine ⟨fun i => if i = n then fun m x => (√(∫ x, G m x * G m x))⁻¹ * G m x else F i, fun i hi => ?_, ?_⟩
    --> i : ℕ;  hi : i < n + 1
    --> ⊢ Approximates ((fun i => if i = n then fun m x => (√(∫ (x : Space), G m x * G m x))⁻¹ * G m x else F i) i) (φ i)
    · by_cases c : i = n
      --> c : i = n
      · simpa [c] using b
      --> c : ¬i = n
      · simpa [c] using a i (by omega)
    --> ⊢ ∀ᶠ (m : ℕ) in atTop, ∀ i < n + 1, ∀ j < n + 1, ∫ (x : Space), (fun i => if i = n then fun m x => (√(∫ (x : Space), G m x * G m x))⁻¹ * G m x else F i) i m x * (fun i => if i = n then fun m x => (√(∫ (x : Space), G m x * G m x))⁻¹ * G m x else F i) j m x = if i = j then 1 else 0
    filter_upwards [o, e, t.eventually (lt_mem_nhds one_pos)] with m o e p i hi j hj
    --> m : ℕ;  o : ∀ i < n, ∀ j < n, ∫ (x : Space), F i m x * F j m x = if i = j then 1 else 0
    --> e : ∀ i < n, ∫ (x : Space), G m x * F i m x = 0;  p : 0 < ∫ (x : Space), G m x * G m x;  i : ℕ
    --> hi : i < n + 1;  j : ℕ;  hj : j < n + 1
    --> ⊢ ∫ (x : Space), (if i = n then … else F i) m x * (if j = n then … else F j) m x = if i = j then 1 else 0
    by_cases c : i = n <;> by_cases d : j = n <;> simp only [c, d, if_true, if_false]
    --> c : i = n;  d : j = n
    --> ⊢ ∫ (x : Space), (√(∫ (x : Space), G m x * G m x))⁻¹ * G m x * ((√(∫ (x : Space), G m x * G m x))⁻¹ * G m x) = 1
    · simp only [mul_mul_mul_comm _ (G m _), integral_const_mul]
      --> ⊢ (√(∫ (x : Space), G m x * G m x))⁻¹ * (√(∫ (x : Space), G m x * G m x))⁻¹ * ∫ (a : Space), G m a * G m a = 1
      rw [← mul_inv, Real.mul_self_sqrt p.le, inv_mul_cancel₀ p.ne']
    --> c : i = n;  d : ¬j = n
    --> ⊢ ∫ (x : Space), (√(∫ (x : Space), G m x * G m x))⁻¹ * G m x * F j m x = if n = j then 1 else 0
    · simp [mul_assoc, integral_const_mul, e j (by omega), Ne.symm d]
    --> c : ¬i = n;  d : j = n  ⊢ ∫ (x : Space), F i m x * ((√(∫ (x : Space), G m x * G m x))⁻¹ * G m x) = 0
    · simp [mul_comm (F i m _), mul_assoc, integral_const_mul, e i (by omega)]
    --> c : ¬i = n;  d : ¬j = n  ⊢ ∫ (x : Space), F i m x * F j m x = if i = j then 1 else 0
    · exact o i (by omega) j (by omega)
theorem conv_rep {F f} (h : Converges F f) (r : Rapid f) : Tendsto (fun n => selfRepulsion (F n)) atTop (𝓝 (selfRepulsion f)) := by
  have e : ∀ f, Rapid f → selfRepulsion f = (∫ x : Config 2, 1 / ‖x 0 - x 1‖ * (f (x 0) * f (x 1))) / 2 := fun f a => by
    --> h : Converges F f✝;  r : Rapid f✝;  a : Rapid f
    --> ⊢ selfRepulsion f = (∫ (x : Config 2), 1 / ‖x 0 - x 1‖ * (f (x 0) * f (x 1))) / 2
    simp only [one_div_mul_eq_div]
    --> ⊢ selfRepulsion f = (∫ (x : Config 2), f (x 0) * f (x 1) / ‖x 0 - x 1‖) / 2
    rw [int_two (f := fun x y => f x * f y / ‖x - y‖) (rep_two a a)]; /-> ⊢ selfRepulsion f = (∫ (x : Space) (y : Space), f x * f y / ‖x - y‖) / 2 -/ rfl
  have R (n) : Rapid (F n) := ⟨h.1 n, fun k => (h.2 k).imp fun _ c => c n⟩
  simp only [e _ r, e _ (R _)]
  --> ⊢ Tendsto (fun n => (∫ (x : Config 2), 1 / ‖x 0 - x 1‖ * (F n (x 0) * F n (x 1))) / 2) atTop (𝓝 ((∫ (x : Config 2), 1 / ‖x 0 - x 1‖ * (f (x 0) * f (x 1))) / 2))
  refine (Converges.integral_mul ⟨fun n => by have := h.1 n; fun_prop, fun k => ?_, ?_⟩ (by fun_prop)).div_const 2
  --> k : ℕ  ⊢ ∃ C, ∀ (n : ℕ) (x : Config 2), (1 + ‖x‖) ^ k * |F n (x 0) * F n (x 1)| ≤ C
  · obtain ⟨C, c⟩ := h.2 k
    --> C : ℝ;  c : ∀ (n : ℕ) (x : Space), (1 + ‖x‖) ^ k * |F n x| ≤ C
    refine ⟨C * C, fun n x => le_trans ?_ (mul_le_mul (c n (x 0)) (c n (x 1)) (by positivity) (le_trans (by positivity) (c 0 0)))⟩
    --> n : ℕ;  x : Config 2
    --> ⊢ (1 + ‖x‖) ^ k * |F n (x 0) * F n (x 1)| ≤ (1 + ‖x 0‖) ^ k * |F n (x 0)| * ((1 + ‖x 1‖) ^ k * |F n (x 1)|)
    have : ‖x‖ ≤ ‖x 0‖ + ‖x 1‖ := (pi_norm_le_iff_of_nonneg (by positivity)).2 (by simp [Fin.forall_fin_two])
    rw [mul_mul_mul_comm, ← mul_pow, abs_mul]; gcongr
    --> ⊢ 1 + ‖x‖ ≤ (1 + ‖x 0‖) * (1 + ‖x 1‖)
    nlinarith [norm_nonneg (x 0), norm_nonneg (x 1)]
  --> ⊢ ∀ᵐ (x : Config 2), Tendsto (fun x_1 => F x_1 (x 0) * F x_1 (x 1)) atTop (𝓝 (f (x 0) * f (x 1)))
  · filter_upwards [ae_particle h.3 (0 : Fin 2), ae_particle h.3 (1 : Fin 2)] with x a b using a.mul b
theorem HF_up {α β} (a : Orbitals 8 α) (b : Orbitals 7 β) {U} (h : HFe α β < U) : ∃ E ∈ HFset, E < U := by
  obtain ⟨F, f, o⟩ := app_orb _ a
  --> F : ℕ → ℕ → Space → ℝ;  f : ∀ i < 8, Approximates (F i) (α i)
  --> o : ∀ᶠ (m : ℕ) in atTop, ∀ i < 8, ∀ j < 8, ∫ (x : Space), F i m x * F j m x = if i = j then 1 else 0
  obtain ⟨G, g, p⟩ := app_orb _ b
  --> G : ℕ → ℕ → Space → ℝ;  g : ∀ i < 7, Approximates (G i) (β i)
  --> p : ∀ᶠ (m : ℕ) in atTop, ∀ i < 7, ∀ j < 7, ∫ (x : Space), G i m x * G j m x = if i = j then 1 else 0
  have s (n) (F : ℕ → ℕ → (Space → ℝ)) (α : ℕ → (Space → ℝ)) (f : ∀ i < n, Approximates (F i) (α i)) :
      Tendsto (fun m => oneSpin fun i : Fin n => F i m) atTop (𝓝 (oneSpin fun i : Fin n => α i)) := by
    simp only [oneSpin, ge_form]
    --> ⊢ Tendsto (fun m => ∑ x, form₁ (fun x => 0) (F (↑x) m) (F (↑x) m) - ∑ x, ∑ x_1, selfRepulsion (F (↑x) m * F (↑x_1) m)) atTop (𝓝 (∑ x, form₁ (fun x => 0) (α ↑x) (α ↑x) - ∑ x, ∑ x_1, selfRepulsion (α ↑x * α ↑x_1)))
    refine (tendsto_finsetSum _ fun (i : Fin n) _ => (f i i.2).tendsto_form₁ (f i i.2) (by fun_prop)).sub
      (tendsto_finsetSum _ fun i _ => tendsto_finsetSum _ fun j _ => conv_rep ((f i i.2).3.mul (f j j.2).3) ?_)
    --> i : Fin n;  x✝¹ : i ∈ univ;  j : Fin n;  x✝ : j ∈ univ  ⊢ Rapid (α ↑i * α ↑j)
    have := (f i i.2).2; have := (f j j.2).2; simp only [Pi.mul_def]; /-> this✝ : Trial (α ↑i);  this : Trial (α ↑j)  ⊢ Rapid fun i_1 => α (↑i) i_1 * α (↑j) i_1 -/ fun_prop
  have c := (Converges.sum univ fun (i : Fin 8) _ => (f i i.2).3.sq).add (Converges.sum univ fun (i : Fin 7) _ => (g i i.2).3.sq)
  --> c : Converges (fun n x => ∑ a, F (↑a) n x ^ 2 + ∑ a, G (↑a) n x ^ 2) fun x => ∑ a, α (↑a) x ^ 2 + ∑ a, β (↑a) x ^ 2
  have k : ∀ f : (Space → ℝ), Trial f → Rapid fun x => f x ^ 2 := by intro f _; fun_prop
  have t : Tendsto (fun m => HFe (F · m) (G · m)) atTop (𝓝 (HFe α β)) :=
    ((s _ _ _ f).add (s _ _ _ g)).add (((conv_rep c ((Rapid.sum _ fun (i : Fin 8) _ => k _ (a.1 i i.2)).add (Rapid.sum _ fun (i : Fin 7) _ => k _ (b.1 i i.2)))).const_add _).sub (c.integral_mul Vn_w))
  obtain ⟨m, o, p, l⟩ := (o.and (p.and (t.eventually (gt_mem_nhds h)))).exists
  --> m : ℕ;  o : ∀ i < 8, ∀ j < 8, ∫ (x : Space), F i m x * F j m x = if i = j then 1 else 0
  --> p : ∀ i < 7, ∀ j < 7, ∫ (x : Space), G i m x * G j m x = if i = j then 1 else 0
  --> l : (HFe (fun x => F x m) fun x => G x m) < U
  refine ⟨_, ⟨_, _, ⟨fun i => ⟨((f i i.2).1 m).1, ((f i i.2).1 m).2⟩, fun i j => ?_⟩, ⟨fun i => ⟨((g i i.2).1 m).1, ((g i i.2).1 m).2⟩, fun i j => ?_⟩, rfl⟩, l⟩
  --> i j : Fin 8  ⊢ ∫ (r : Space), F (↑i) m r * F (↑j) m r = if i = j then 1 else 0
  · simp [o i i.2 j j.2, Fin.ext_iff]
  --> i j : Fin 7  ⊢ ∫ (r : Space), G (↑i) m r * G (↑j) m r = if i = j then 1 else 0
  · simp [p i i.2 j j.2, Fin.ext_iff]
end
end

-- Module HF1
def HF1.Facts : Prop :=
  (∀ «p» : ℕ, «p» < (Numerics.«hn») → ((0 : ℝ) < (Numerics.«ha» «p»))) ∧
  (∀ «s» : ℕ, «s» < (2 : ℕ) → (∀ «i» : ℕ, «i» < (8 : ℕ) → ((0 : ℝ) < (Numerics.«hW» «s» «i» «i»)))) ∧
  ((((Numerics.«eNuc» + (∑ «p» ∈ Finset.range (Numerics.«hn»), (∑ «q» ∈ Finset.range (Numerics.«hn»), (((Numerics.«hP» (0 : ℕ) «p» «q») + (Numerics.«hP» (1 : ℕ) «p» «q»)) * (Numerics.«hH» «p» «q»))))) + ((∑ «p» ∈ Finset.range (Numerics.«hn»), (∑ «q» ∈ Finset.range («p» + (1 : ℕ)), ((Numerics.«hw» «p» «q») * (∑ «r» ∈ Finset.range (Numerics.«hn»), (∑ «s» ∈ Finset.range («r» + (1 : ℕ)), ((Numerics.«hw» «r» «s») * (((((Numerics.«hD» «p» «q» «r» «s») + (Numerics.«hD» «q» «p» «r» «s»)) + (Numerics.«hD» «p» «q» «s» «r»)) + (Numerics.«hD» «q» «p» «s» «r»)) * (Numerics.«hG» «p» «q» «r» «s»)))))))) / (2 : ℝ)))) < (Numerics.«hUp»)) ∧
  True
section
noncomputable section
open QM Finset Numerics
macro "sc " i:ident h:ident : tactic => `(tactic| (refine Finset.sum_congr rfl fun $i $h => ?_; try rw [Finset.mem_range] at $h:ident))
def vec (f : ℕ → ℝ) : Space := .toLp 2 fun k => f k
@[simp] theorem vec_ap (f k) : vec f k = f k := rfl
theorem vec_eq (f : ℕ → ℝ) : !₂[f 0, f 1, f 2] = vec f := by ext k; /-> k : Fin 3  ⊢ !₂[f 0, f 1, f 2].ofLp k = (vec f).ofLp k -/ fin_cases k <;> rfl
theorem nuc_eq : nuclei = nucleiOf 5 nZ nX := by
  simp [nuclei, nucleiOf, List.range_succ, nZ, nX, pick] <;> norm_num
theorem eNuc_eq : nuclearRepulsion nuclei = eNuc := by rw [nuc_eq, nuclearRepulsion_nucleiOf]; /-> ⊢ ∑ a ∈ range 5, ∑ b ∈ range a, nZ a * nZ b / √(∑ k ∈ range 3, (nX a k - nX b k) ^ 2) = eNuc -/ rfl
theorem Vn_eq (x) : Vn x = ∑ a ∈ range 5, nZ a * (1 / ‖x - vec (nX a)‖) := by
  simp only [Vn, nuc_eq, sum_nucleiOf, vec_eq, mul_one_div]
theorem sum_half (n) (f : ℕ → ℕ → ℝ) : ∑ p ∈ range n, ∑ q ∈ range n, f p q = ∑ p ∈ range n, ∑ q ∈ range (p+1), hw p q * (f p q + f q p) := by
  induction n with
  | zero => simp
  | succ n ih =>
    conv_rhs => rw [sum_range_succ, ← ih, sum_range_succ]
    have : ∑ q ∈ range n, hw n q * (f n q + f q n) = ∑ q ∈ range n, (f n q + f q n) := by sc q h; simp [hw, h.ne']
    rw [this]; simp [sum_range_succ, sum_add_distrib, hw]; ring
theorem boy_eq (x) : boy x = boys 0 x := by
  unfold boy; split_ifs with h
  --> h : 1e-6 < x  ⊢ erf √x / √x * √Real.pi / 2 = boys 0 x
  · have p : 0 < x := lt_trans (by norm_num) h
    have := softCoulomb_eq_erf 1 (Real.sqrt_pos.2 p).ne'
    --> this : softCoulomb 1 √x = erf (1 * √x) / √x
    rw [softCoulomb_eq_boys, one_mul, Real.sq_sqrt p.le] at this
    --> this : 2 * 1 / √Real.pi * boys 0 (1 ^ 2 * x) = erf √x / √x
    rw [← this]; simp; /-> ⊢ 2 / √Real.pi * boys 0 x * √Real.pi / 2 = boys 0 x -/ field_simp
  --> h : ¬1e-6 < x  ⊢ boys 0 x = boys 0 x
  · rfl
theorem HF_num (h : HF1.Facts) : ∃ E ∈ HFset, E < hUp := by
  obtain ⟨pos, w, e, -⟩ := h
  --> pos : ∀ p < hn, 0 < ha p;  w : ∀ s < 2, ∀ i < 8, 0 < hW s i i
  --> e : eNuc + ∑ p ∈ range hn, ∑ q ∈ range hn, (hP 0 p q + hP 1 p q) * hH p q + (∑ p ∈ range hn, ∑ q ∈ range (p + 1), hw p q * ∑ r ∈ range hn, ∑ s ∈ range (r + 1), hw r s * ((hD p q r s + hD q p r s + hD p q s r + hD q p s r) * hG p q r s)) / 2 < hUp
  let b (p) := gto (ha p) (vec (hA p)) fun _ => 0
  have t : ∀ p < hn, Trial (b p) := fun p h => trial_gto (pos p h)
  have pp {p q} (a : p < hn) (b : q < hn) := add_pos (pos p a) (pos q b)
  --> pp : ∀ {p q : ℕ}, p < hn → q < hn → 0 < ha p + ha q
  have o (s) (hs : s < 2) : Orbitals (8 - s) (combine hn b (hU s)) :=
    orbitals_of_gramSchmidt t hS (hC s) (hW s) (fun p a q c => by rw [gto_overlap (pp a c), hS, prod_range]; /-> s : ℕ;  hs : s < 2;  p : ℕ;  a : p < hn;  q : ℕ;  c : q < hn  ⊢ ∏ k, qm_overlap (ha p) ((vec (hA p)).ofLp k) 0 (ha q) ((vec (hA q)).ofLp k) 0 = ∏ i, hO p q ↑i -/ rfl)
      (fun j _ i _ => by rw [hW]) (fun i p => by rw [hU]) fun i hi => w s hs i (by omega)
  have a : Orbitals 8 _ := o 0 (by simp)
  --> a : Orbitals 8 (combine hn b (hU 0))
  have c : Orbitals 7 _ := o 1 (by simp)
  --> c : Orbitals 7 (combine hn b (hU 1))
  refine HF_up a c (lt_of_eq_of_lt ?_ e)
  --> ⊢ HFe (combine hn b (hU 0)) (combine hn b (hU 1)) = eNuc + ∑ p ∈ range hn, ∑ q ∈ range hn, (hP 0 p q + hP 1 p q) * hH p q + (∑ p ∈ range hn, ∑ q ∈ range (p + 1), hw p q * ∑ r ∈ range hn, ∑ s ∈ range (r + 1), hw r s * ((hD p q r s + hD q p r s + hD p q s r + hD q p s r) * hG p q r s)) / 2
  have E : Elements (form Mol) (nuclearRepulsion nuclei) (form₁ fun y => -Vn y) Rp := elements_molecule 15 8 nuclei
  rw [← HFe_eq a c, ← form_self, E.density t (P := hP 0) (Q := hP 1) a c rfl (fun _ _ => rfl) (fun _ _ => rfl), eNuc_eq]
  --> ⊢ eNuc + ∑ p ∈ range hn, ∑ q ∈ range hn, (hP 0 p q + hP 1 p q) * form₁ (fun y => -Vn y) (b p) (b q) + (∑ p ∈ range hn, ∑ q ∈ range hn, ∑ r ∈ range hn, ∑ s ∈ range hn, ((hP 0 p q + hP 1 p q) * (hP 0 r s + hP 1 r s) - hP 0 p s * hP 0 q r - hP 1 p s * hP 1 q r) * Rp (b p * b q) (b r * b s)) / 2 = …
  refine congrArg₂ (fun x y => eNuc + x + y / 2) ?_ ?_
  --> ⊢ ∑ p ∈ range hn, ∑ q ∈ range hn, (hP 0 p q + hP 1 p q) * form₁ (fun y => -Vn y) (b p) (b q) = ∑ p ∈ range hn, ∑ q ∈ range hn, (hP 0 p q + hP 1 p q) * hH p q
  · sc p hp; sc q hq; congr 1
    --> p : ℕ;  hp : p < hn;  q : ℕ;  hq : q < hn  ⊢ form₁ (fun y => -Vn y) (b p) (b q) = hH p q
    have tp := t p hp; have tq := t q hq
    --> tp : Trial (b p);  tq : Trial (b q)
    rw [form₁_eq (by fun_prop) tp tq, hH, sub_eq_add_neg]; congr 1
    --> ⊢ ∑ k, (∫ (x : Space), pd (unit k) (b p) x * pd (unit k) (b q) x) / 2 = ∑ k ∈ range 3, (∏ j ∈ range 3, if j = k then qm_slopes (ha p) (hA p j) 0 (ha q) (hA q j) 0 else hO p q j) / 2
    · simp only [b, gto_slopes (pp hp hq), sum_range, prod_range, Fin.ext_iff]; /-> ⊢ ∑ x, (∏ x_1, if ↑x_1 = ↑x then qm_slopes (ha p) ((vec (hA p)).ofLp x_1) 0 (ha q) ((vec (hA q)).ofLp x_1) 0 else qm_overlap (ha p) ((vec (hA p)).ofLp x_1) 0 (ha q) ((vec (hA q)).ofLp x_1) 0) / 2 = ∑ i, (∏ i_1, if ↑i_1 = ↑i then qm_slopes (ha p) (hA p ↑i_1) 0 (ha q) (hA q ↑i_1) 0 else hO p q ↑i_1) / 2 -/ rfl
    --> ⊢ ∫ (x : Space), -Vn x * (b p x * b q x) = -∑ a ∈ range 5, nZ a * hV p q a
    simp only [neg_mul, integral_neg, Vn_eq, sum_mul, mul_assoc]
    --> ⊢ -∫ (a : Space), ∑ x ∈ range 5, nZ x * (1 / ‖a - vec (nX x)‖ * (b p a * b q a)) = -∑ a ∈ range 5, nZ a * hV p q a
    rw [integral_finsetSum _ (by intros; fun_prop)]; congr 1; sc a h
    --> a : ℕ;  h : a < 5
    --> ⊢ ∫ (a_1 : Space), nZ a * (1 / ‖a_1 - vec (nX a)‖ * (b p a_1 * b q a_1)) = nZ a * hV p q a
    rw [integral_const_mul, gto_coulomb (pp hp hq)]
    --> ⊢ nZ a * (2 * Real.pi / (ha p + ha q) * hermiteSum (ha p) (vec (hA p)) (fun x => 0) (ha q) (vec (hA q)) (fun x => 0) fun t => hermiteCoulomb 0 (ha p + ha q) t (productCentre (ha p) (vec (hA p)) (ha q) (vec (hA q)) - vec (nX a))) = nZ a * hV p q a
    simp [hermiteSum, hermiteCoulomb_zero, hV, boy_eq, hK, hM, prod_range_succ, sum_range_succ, productCentre, mul_assoc]
  --> ⊢ ∑ p ∈ range hn, … = ∑ p ∈ range hn, …
  · trans ∑ p ∈ range hn, ∑ q ∈ range hn, ∑ r ∈ range hn, ∑ s ∈ range hn, hD p q r s * hG p q r s
    --> ⊢ … = ∑ p ∈ range hn, ∑ q ∈ range hn, ∑ r ∈ range hn, ∑ s ∈ range hn, hD p q r s * hG p q r s
    · sc p hp; sc q hq; sc r hr; sc s hs; congr 1
      --> p : ℕ;  hp : p < hn;  q : ℕ;  hq : q < hn;  r : ℕ;  hr : r < hn;  s : ℕ;  hs : s < hn
      --> ⊢ Rp (b p * b q) (b r * b s) = hG p q r s
      refine (gto_repulsion (pp hp hq) (pp hr hs)).trans ?_
      simp [hermiteSum, hermiteCoulomb_zero, hG, boy_eq, hK, hM, prod_range_succ, sum_range_succ, productCentre, mul_assoc]
    --> ⊢ ∑ p ∈ range hn, ∑ q ∈ range hn, ∑ r ∈ range hn, ∑ s ∈ range hn, hD p q r s * hG p q r s = …
    have k (p q) : hK p q = hK q p := by
      refine prod_congr rfl fun k _ => ?_
      --> k : ℕ;  x✝ : k ∈ range 3
      --> ⊢ qm_product (ha p) (hA p k) 0 (ha q) (hA q k) 0 0 = qm_product (ha q) (hA q k) 0 (ha p) (hA p k) 0 0
      simp only [qm_product]; unfold qm_expansion; simp; /-> ⊢ ha p * ha q / (ha p + ha q) * (hA p k - hA q k) ^ 2 = ha q * ha p / (ha q + ha p) * (hA q k - hA p k) ^ 2 -/ ring
    have m (p q k) : hM p q k = hM q p k := by simp only [hM, add_comm]
    rw [sum_half]; sc p hp; sc q hq; congr 1
    --> p : ℕ;  hp : p < hn;  q : ℕ;  hq : q < p + 1
    --> ⊢ … + ∑ r ∈ range hn, ∑ s ∈ range hn, hD q p r s * hG q p r s = …
    simp only [← sum_add_distrib]; rw [sum_half]; sc r hr; sc s hs
    --> r : ℕ;  hr : r < hn;  s : ℕ;  hs : s < r + 1
    --> ⊢ hw r s * (hD p q r s * hG p q r s + hD q p r s * hG q p r s + (hD p q s r * hG p q s r + hD q p s r * hG q p s r)) = …
    simp only [hG, k q p, k s r, m q p, m s r, add_comm (ha q) (ha p), add_comm (ha s) (ha r)]; ring
end
end

-- Module Bas
def Bas.Facts : Prop :=
  (∀ «s» : ℕ, «s» < (4 : ℕ) → (∀ «i» : ℕ, «i» < (Numerics.«fm» «s») → ((0 : ℝ) < (Numerics.«fW» «s» «i» «i»)))) ∧
  (∀ «s» : ℕ, «s» < (4 : ℕ) → (∀ «i» : ℕ, «i» < (Numerics.«fn» «s») → ((Numerics.«fi» «s» «i») < (Numerics.«nb»)))) ∧
  True
section
noncomputable section
open QM Finset Numerics
theorem posi_pos (x) : 0 < posi x := by unfold posi; split_ifs <;> simp [*]
theorem ea_pos (s) : 0 < ea s := posi_pos _
def BE (i r : ℕ) : Space → ℝ := gto (ea (bs i)) (vec (ec (bs i))) fun k => el i r k
def BB (i : ℕ) : Space → ℝ := gto (ea (bs i)) (vec (ec (bs i))) fun k => bl i k
theorem BE0 (i) : BE i 0 = BB i := by simp [BE, BB, el]
@[fun_prop] theorem BE_t (i r) : Trial (BE i r) := trial_gto (ea_pos _)
@[fun_prop] theorem BB_t (i) : Trial (BB i) := trial_gto (ea_pos _)
@[fun_prop] theorem BE_r (i r) : Rapid (BE i r) := (BE_t _ _).rapid
@[fun_prop] theorem BB_r (i) : Rapid (BB i) := (BB_t _).rapid
def Ga (a : ℝ) (c : ℕ → ℝ) (x : Space) := Real.exp (-a * ‖x - vec c‖ ^ 2)
@[fun_prop] theorem Ga_t (a c) : Tempered (Ga (posi a) c) := (Tempered.id.sub (.const _)).gaussian (posi_pos a).le
theorem nsq (x : Space) : ‖x‖ ^ 2 = x 0 ^ 2 + x 1 ^ 2 + x 2 ^ 2 := by simp [EuclideanSpace.norm_sq_eq, Fin.sum_univ_three]
theorem Ga_mul {a b} (h : 0 < a + b) (c d x) : Ga a c x * Ga b d x =
    Real.exp (-(a * b / (a + b)) * ∑ k ∈ range 3, (c k - d k) ^ 2) * Ga (a + b) (fun k => (a * c k + b * d k) / (a + b)) x := by
  simp only [Ga, ← Real.exp_add, nsq]; congr 1; simp [sum_range_succ]; field_simp; /-> ⊢ (-(a * ((x.ofLp 0 - c 0) ^ 2 + (x.ofLp 1 - c 1) ^ 2 + (x.ofLp 2 - c 2) ^ 2)) + -(b * ((x.ofLp 0 - d 0) ^ 2 + (x.ofLp 1 - d 1) ^ 2 + (x.ofLp 2 - d 2) ^ 2))) * (a + b) ^ 2 = -(a * b * (a + b) * ((c 0 - d 0) ^ 2 + (c 1 - d 1) ^ 2 + (c 2 - d 2) ^ 2)) + (-b + -a) * ((x.ofLp 0 * (a + b) - (a * c 0 + b * d 0)) ^ 2 + (x.ofLp 1 * (a + b) - (a * c 1 + b * d 1)) ^ 2 + (x.ofLp 2 * (a + b) - (a * c 2 + b * d 2)) ^ 2) -/ ring
theorem mo2_eq (i j h u v) : mo2 i j h u v = qm_expansion i j 0 h u v := by
  unfold mo2
  --> ⊢ (if i < 4 ∧ j < 4 then mo1 i h u * mo1 j h v + ↑(i * j) * h * (mo1 (i - 1) h u * mo1 (j - 1) h v + if i < 2 ∨ j < 2 then 0 else ↑((i - 1) * (j - 1)) * h / 2 * (mo1 (i - 2) h u * mo1 (j - 2) h v + if i + j = 6 then h / 3 else 0)) else qm_expansion i j 0 h u v) = qm_expansion i j 0 h u v
  by_cases c : i < 4 ∧ j < 4
  --> c : i < 4 ∧ j < 4
  · rw [if_pos c]; obtain ⟨a, b⟩ := c
    --> a : i < 4;  b : j < 4  ⊢ … = qm_expansion i j 0 h u v
    interval_cases i <;> interval_cases j <;> simp [mo1, qm_expansion] <;> ring
  --> c : ¬(i < 4 ∧ j < 4)
  · rw [if_neg c]
theorem mom_eq (i j h P A B) : mom i j h P A B = mo2 i j h (P - A) (P - B) := by
  unfold mom; split_ifs with a a a
  --> a : j = 0 ∧ i < 4  ⊢ mo1 i h (P - A) = mo2 i j h (P - A) (P - B)
  · simp [mo2, a.1, a.2, show ∀ u, mo1 0 h u = 1 from fun _ => rfl]
  --> a✝ : ¬(j = 0 ∧ i < 4);  a : i = 0 ∧ j < 4  ⊢ mo1 j h (P - B) = mo2 i j h (P - A) (P - B)
  · simp [mo2, a.1, a.2, show ∀ u, mo1 0 h u = 1 from fun _ => rfl]
  --> a✝¹ : ¬(j = 0 ∧ i < 4);  a✝ : ¬(i = 0 ∧ j < 4);  a : i = 1 ∧ j = 1
  --> ⊢ (P - A) * (P - B) + h = mo2 i j h (P - A) (P - B)
  · simp [mo2, a.1, a.2, mo1]
  --> a✝¹ : ¬(j = 0 ∧ i < 4);  a✝ : ¬(i = 0 ∧ j < 4);  a : ¬(i = 1 ∧ j = 1)
  --> ⊢ mo2 i j h (P - A) (P - B) = mo2 i j h (P - A) (P - B)
  · rfl
theorem I3_eq (i r j q) {c} (hc : 0 ≤ c) (C : ℕ → ℝ) : ∫ x, Ga c C x * (BE i r x * BE j q x) = I3 i r j q c (C 0) (C 1) (C 2) := by
  have p : 0 < ea (bs i) + ea (bs j) + c := by linarith [ea_pos (bs i), ea_pos (bs j)]
  have g : Ga c C = gto c (vec C) fun _ => 0 := by ext; /-> x✝ : Space  ⊢ Ga c C x✝ = gto c (vec C) (fun x => 0) x✝ -/ simp [Ga, gto]
  --> g : Ga c C = gto c (vec C) fun x => 0
  have a (k l m X) : ax (bs i) (bs j) k l m (0.5 / (ea (bs i) + ea (bs j) + c)) (2 * c * X) = qm_expansion l m 0 (1 / (2 * (ea (bs i) + ea (bs j) + c)))
      ((ea (bs i) * ec (bs i) k + ea (bs j) * ec (bs j) k + c * X) / (ea (bs i) + ea (bs j) + c) - ec (bs i) k)
      ((ea (bs i) * ec (bs i) k + ea (bs j) * ec (bs j) k + c * X) / (ea (bs i) + ea (bs j) + c) - ec (bs j) k) := by
    unfold ax; split_ifs with z
    --> z : l = 0 ∧ m = 0
    --> ⊢ 1 = qm_expansion l m 0 (1 / (2 * (ea (bs i) + ea (bs j) + c))) ((ea (bs i) * ec (bs i) k + ea (bs j) * ec (bs j) k + c * X) / (ea (bs i) + ea (bs j) + c) - ec (bs i) k) ((ea (bs i) * ec (bs i) k + ea (bs j) * ec (bs j) k + c * X) / (ea (bs i) + ea (bs j) + c) - ec (bs j) k)
    · simp [z.1, z.2, qm_expansion]
    --> z : ¬(l = 0 ∧ m = 0)
    --> ⊢ mom l m (0.5 / (ea (bs i) + ea (bs j) + c)) ((Numerics.em (bs i) (bs j) k + 2 * c * X) * (0.5 / (ea (bs i) + ea (bs j) + c))) (ec (bs i) k) (ec (bs j) k) = …
    · rw [mom_eq, mo2_eq, Numerics.em]; /-> ⊢ qm_expansion l m 0 (0.5 / (ea (bs i) + ea (bs j) + c)) ((2 * (ea (bs i) * ec (bs i) k + ea (bs j) * ec (bs j) k) + 2 * c * X) * (0.5 / (ea (bs i) + ea (bs j) + c)) - ec (bs i) k) ((2 * (ea (bs i) * ec (bs i) k + ea (bs j) * ec (bs j) k) + 2 * c * X) * (0.5 / (ea (bs i) + ea (bs j) + c)) - ec (bs j) k) = … -/ congr 1 <;> field_simp <;> ring
  rw [g, BE, BE, gto_triple p]
  --> ⊢ ∏ k, qm_triple (ea (bs i)) ((vec (ec (bs i))).ofLp k) (el i r ↑k) (ea (bs j)) ((vec (ec (bs j))).ofLp k) (el j q ↑k) c ((vec C).ofLp k) 0 = I3 i r j q c (C 0) (C 1) (C 2)
  simp only [I3, a, qm_triple, zero_add, sum_range_one, prod_mul_distrib, prod_range]
  congr 1
  --> ⊢ (∏ x, Real.exp (-(ea (bs i) * ea (bs j) * ((vec (ec (bs i))).ofLp x - (vec (ec (bs j))).ofLp x) ^ 2 + ea (bs i) * c * ((vec (ec (bs i))).ofLp x - (vec C).ofLp x) ^ 2 + ea (bs j) * c * ((vec (ec (bs j))).ofLp x - (vec C).ofLp x) ^ 2) / (ea (bs i) + ea (bs j) + c))) * ∏ x, √(Real.pi / (ea (bs i) + ea (bs j) + c)) = KK (bs i) (bs j) c (C 0) (C 1) (C 2)
  · rw [← Real.exp_sum, KK]; congr 1
    --> ⊢ Real.exp (∑ x, … / (ea (bs i) + ea (bs j) + c)) = Real.exp (-(ea (bs i) * ea (bs j) * ∑ k ∈ range 3, (ec (bs i) k - ec (bs j) k) ^ 2 + ea (bs i) * c * ∑ k ∈ range 3, (ec (bs i) k - pick k (C 0) (C 1) (C 2)) ^ 2 + ea (bs j) * c * ∑ k ∈ range 3, (ec (bs j) k - pick k (C 0) (C 1) (C 2)) ^ 2) / (ea (bs i) + ea (bs j) + c))
    · congr 1; simp [Fin.sum_univ_three, sum_range_succ, pick]; ring
    --> ⊢ ∏ x, √(Real.pi / (ea (bs i) + ea (bs j) + c)) = √(Real.pi / (ea (bs i) + ea (bs j) + c)) ^ 3
    · rw [prod_const]; /-> ⊢ √(Real.pi / (ea (bs i) + ea (bs j) + c)) ^ #univ = √(Real.pi / (ea (bs i) + ea (bs j) + c)) ^ 3 -/ rfl
  · simp [Fin.prod_univ_three, pick]
theorem I2_eq (i r j q) : ∫ x, BE i r x * BE j q x = I3 i r j q 0 0 0 0 := by simpa [Ga] using I3_eq i r j q le_rfl fun _ => 0
theorem SS_eq (i j) : ∫ x, BB i x * BB j x = SS i j := by rw [← BE0, ← BE0, I2_eq]; /-> ⊢ I3 i 0 j 0 0 0 0 0 = SS i j -/ rfl
def ph (A p : ℕ) (x : Space) : ℝ := ∑ i ∈ range (fn A), fU A p i * BB (fi A i) x
@[fun_prop] theorem ph_r (A p) : Rapid (ph A p) := by unfold ph; /-> ⊢ Rapid fun x => ∑ i ∈ range (fn A), fU A p i * BB (fi A i) x -/ fun_prop
theorem ph_o (h : Bas.Facts) {A} (a : A < 4) : ∀ p < fm A, ∀ q < fm A, ∫ x, ph A p x * ph A q x = if p = q then 1 else 0 :=
  (orbitals_of_gramSchmidt (M := fn A) (U := fU A) (b := fun i => BB (fi A i)) (fun _ _ => BB_t _) _ (fC A) (fW A) (fun p _ q _ => SS_eq _ _)
      (fun j _ i _ => by rw [fW]) (fun i p => by rw [fU]) (h.1 A a)).2
end
end

-- Module Eri
def Eri.Facts : Prop :=
  (∀ «B» : ℕ, «B» < (4 : ℕ) → (∀ «A» : ℕ, «A» < («B» + (1 : ℕ)) → (∀ «i» : ℕ, «i» < (Numerics.«fn» «A») → (∀ «j» : ℕ, «j» < (Numerics.«fn» «B») → ((((Numerics.«s1» (((4 : ℕ) * «A») + «B») (Numerics.«us» (((4 : ℕ) * «A») + «B») (Numerics.«ux» (((4 : ℕ) * «A») + «B») «i» … (the rest restates the numerics in Lean)
section
noncomputable section
open QM Finset Numerics
def uok (b u i j : ℕ) := (s1 b (us b u)=bs (u1 b u) ∧ s2 b (us b u)=bs (u2 b u)) ∧ ((u1 b u=i∧u2 b u=j)∨(u1 b u=j∧u2 b u=i))
def om (x : Space) : ℝ := ∑ w ∈ range wn, wc w * Real.exp (-|wa w| * ‖x‖ ^ 2)
theorem om1 (w) : Tempered fun x : Space => Real.exp (-|wa w| * ‖x‖ ^ 2) := Tempered.id.gaussian (abs_nonneg _)
theorem om_t : Tempered om := Tempered.sum _ fun w _ => (Tempered.const _).mul (om1 w)
theorem om_w : Weight om := by have := om_t; /-> this : Tempered om -/ fun_prop
def om2 (x : Config 2) := om (x 0 - x 1)
@[fun_prop] theorem om2_s : Slow om2 := Slow.comp (f := om) (by have := om_t; fun_prop) (by fun_prop)
def ten (f g : Space → ℝ) (x : Config 2) := f (x 0) * g (x 1)
theorem ten_r {f g} (hf : Rapid f) (hg : Rapid g) : Rapid (ten f g) := by
  unfold ten; simpa using Rapid.prod (u := ![f,g]) (by simp [Fin.forall_fin_two, *])
def Om (f g : Space → ℝ) := ∫ x, ∫ y, f x * g y * om (x - y)
theorem Om_i {f g} (hf : Rapid f) (hg : Rapid g) : Integrable fun x => ten f g x * om2 x := by
  have := ten_r hf hg; /-> this : Rapid (ten f g) -/ fun_prop
theorem Om_comm {f g} (hf : Rapid f) (hg : Rapid g) : Om f g = Om g f := by
  rw [Om, integral_integral_swap (((volume_preserving_finTwoArrow Space).integrable_comp_emb (MeasurableEquiv.measurableEmbedding _) (g := fun p => f p.1 * g p.2 * om (p.1 - p.2))).1 (Om_i hf hg))]
  --> ⊢ ∫ (y : Space) (x : Space), f x * g y * om (x - y) = Om g f
  unfold Om; congr 1; ext x; congr 1; ext y; /-> x y : Space  ⊢ f y * g x * om (y - x) = g x * f y * om (x - y) -/ simp only [om, norm_sub_rev x y, mul_comm (f y)]
theorem Om_sum {f G} {g : ℕ → Space → ℝ} {n} {c v : ℕ → ℝ} (hf : Rapid f) (h : ∀ i < n, v i = Om f (g i)) (hg : ∀ i, Rapid (g i))
    (e : ∀ x, G x = ∑ i ∈ range n, c i * g i x) : ∑ i ∈ range n, c i * v i = Om f G := by
  have := interaction_sum_sum om_w (range 1) (range n) (fun _ => 1) c (fun _ _ => hf) fun i _ => hg i
  --> this : ∫ (x : Space) (y : Space), ((∑ i ∈ range 1, 1 * f x) * ∑ j ∈ range n, c j * g j y) * om (x - y) = ∑ i ∈ range 1, 1 * ∑ j ∈ range n, c j * ∫ (x : Space) (y : Space), f x * g j y * om (x - y)
  simp only [sum_range_one, one_mul] at this
  --> this : ∫ (x : Space) (y : Space), (f x * ∑ j ∈ range n, c j * g j y) * om (x - y) = …
  simp only [Om, e, this]; sc i hi; rw [h i hi]; /-> i : ℕ;  hi : i < n  ⊢ c i * Om f (g i) = c i * ∫ (x : Space) (y : Space), f x * g i y * om (x - y) -/ rfl
theorem gd_eq {t N} (h : t ≤ N) (p x) : qm_gauss_derivative t p x = ∑ n ∈ range (N + 1), qm_gauss_coefficient t n x * (-2 * p) ^ n := by
  induction t using Nat.strong_induction_on generalizing N with
  | _ t ih =>
  --> ih : ∀ m < t, ∀ {N : ℕ}, m ≤ N → qm_gauss_derivative m p x = ∑ n ∈ range (N + 1), qm_gauss_coefficient m n x * (-2 * p) ^ n
  have z (t n) (h : t < n ∨ 2 * n < t) : qm_gauss_coefficient t n x = 0 := by rw [qm_gauss_coefficient, if_pos h]
  rw [sum_range_succ']
  --> ⊢ qm_gauss_derivative t p x = ∑ k ∈ range N, qm_gauss_coefficient t (k + 1) x * (-2 * p) ^ (k + 1) + qm_gauss_coefficient t 0 x * (-2 * p) ^ 0
  rcases t with _ | t
  --> ih : ∀ m < 0, ∀ {N : ℕ}, m ≤ N → qm_gauss_derivative m p x = ∑ n ∈ range (N + 1), qm_gauss_coefficient m n x * (-2 * p) ^ n
  --> h : 0 ≤ N
  --> ⊢ qm_gauss_derivative 0 p x = ∑ k ∈ range N, qm_gauss_coefficient 0 (k + 1) x * (-2 * p) ^ (k + 1) + qm_gauss_coefficient 0 0 x * (-2 * p) ^ 0
  · simp [z 0 (_ + 1) (.inl (Nat.succ_pos _))]; /-> ⊢ qm_gauss_derivative 0 p x = qm_gauss_coefficient 0 0 x -/ simp [qm_gauss_derivative, qm_gauss_coefficient]
  --> ih : ∀ m < t + 1, …;  h : t + 1 ≤ N
  --> ⊢ qm_gauss_derivative (t + 1) p x = ∑ k ∈ range N, qm_gauss_coefficient (t + 1) (k + 1) x * (-2 * p) ^ (k + 1) + qm_gauss_coefficient (t + 1) 0 x * (-2 * p) ^ 0
  obtain ⟨N, rfl⟩ : ∃ M, N = M + 1 := ⟨N - 1, by omega⟩
  --> ⊢ qm_gauss_derivative (t + 1) p x = ∑ k ∈ range (N + 1), … + …
  have a (n) : qm_gauss_coefficient (t+1) (n+1) x = x * qm_gauss_coefficient t n x + t * qm_gauss_coefficient (t-1) n x := by
    by_cases c : t + 1 < n + 1 ∨ 2 * (n+1) < t + 1
    --> c : t + 1 < n + 1 ∨ 2 * (n + 1) < t + 1
    · rw [z _ _ c, z t n (by omega), z (t-1) n (by omega)]; /-> ⊢ 0 = x * 0 + ↑t * 0 -/ simp
    --> c : ¬(t + 1 < n + 1 ∨ 2 * (n + 1) < t + 1)
    · rw [qm_gauss_coefficient, if_neg c]; simp
  have b : qm_gauss_derivative (t+1) p x = -2 * p * (x * qm_gauss_derivative t p x + t * qm_gauss_derivative (t-1) p x) := by
    rcases t with _ | t
    --> ih : ∀ m < 0 + 1, …;  h : 0 + 1 ≤ N + 1
    --> a : ∀ (n : ℕ), qm_gauss_coefficient (0 + 1) (n + 1) x = x * qm_gauss_coefficient 0 n x + ↑0 * qm_gauss_coefficient (0 - 1) n x
    --> ⊢ qm_gauss_derivative (0 + 1) p x = -2 * p * (x * qm_gauss_derivative 0 p x + ↑0 * qm_gauss_derivative (0 - 1) p x)
    · simp [qm_gauss_derivative]
    --> ih : ∀ m < t + 1 + 1, …;  h : t + 1 + 1 ≤ N + 1
    --> a : ∀ (n : ℕ), qm_gauss_coefficient (t + 1 + 1) (n + 1) x = x * qm_gauss_coefficient (t + 1) n x + ↑(t + 1) * qm_gauss_coefficient (t + 1 - 1) n x
    --> ⊢ qm_gauss_derivative (t + 1 + 1) p x = -2 * p * (x * qm_gauss_derivative (t + 1) p x + ↑(t + 1) * qm_gauss_derivative (t + 1 - 1) p x)
    · rw [qm_gauss_derivative]; /-> ⊢ (if t + 1 + 1 = 0 then 1 else -2 * p * if t + 1 + 1 = 1 then x else x * qm_gauss_derivative (t + 1 + 1 - 1) p x + ↑(t + 1 + 1 - 1) * qm_gauss_derivative (t + 1 + 1 - 2) p x) = … -/ simp
  rw [b, ih t (by omega) (N := N) (by omega), ih (t-1) (by omega) (N := N) (by omega), z (t+1) 0 (by omega)]
  --> ⊢ -2 * p * (x * ∑ n ∈ range (N + 1), qm_gauss_coefficient t n x * (-2 * p) ^ n + ↑t * ∑ n ∈ range (N + 1), qm_gauss_coefficient (t - 1) n x * (-2 * p) ^ n) = … + 0 * (-2 * p) ^ 0
  simp only [a, mul_sum, ← sum_add_distrib, zero_mul, add_zero]; sc n hn; /-> n : ℕ;  hn : n < N + 1  ⊢ -2 * p * (x * (qm_gauss_coefficient t n x * (-2 * p) ^ n) + ↑t * (qm_gauss_coefficient (t - 1) n x * (-2 * p) ^ n)) = (x * qm_gauss_coefficient t n x + ↑t * qm_gauss_coefficient (t - 1) n x) * (-2 * p) ^ (n + 1) -/ ring
theorem gd_ax (a b) (E N : ℕ → ℝ) (p x) : ∑ n ∈ range (a + b + 1), (∑ t ∈ range (a+1), E t * ∑ s ∈ range (b+1), N s * qm_gauss_coefficient (t+s) n x) * (-2*p)^n
    = ∑ t ∈ range (a+1), E t * ∑ s ∈ range (b+1), N s * qm_gauss_derivative (t+s) p x := by
  simp only [sum_mul, mul_sum]; rw [sum_comm]; sc t ht; rw [sum_comm]; sc s hs
  --> t : ℕ;  ht : t < a + 1;  s : ℕ;  hs : s < b + 1
  --> ⊢ ∑ x_1 ∈ range (a + b + 1), E t * (N s * qm_gauss_coefficient (t + s) x_1 x) * (-2 * p) ^ x_1 = E t * (N s * qm_gauss_derivative (t + s) p x)
  rw [gd_eq (N := a + b) (by omega)]; /-> ⊢ … = E t * (N s * ∑ n ∈ range (a + b + 1), qm_gauss_coefficient (t + s) n x * (-2 * p) ^ n) -/ simp only [mul_sum, mul_assoc]
theorem sep3 (a b c W : Finset ℕ) (E F G K : ℕ → ℝ) (X Y Z : ℕ → ℕ → ℝ) :
    ∑ i ∈ a, E i * ∑ j ∈ b, F j * ∑ k ∈ c, G k * ∑ w ∈ W, K w * (X w i * Y w j * Z w k) =
    ∑ w ∈ W, K w * ((∑ i ∈ a, E i * X w i) * (∑ j ∈ b, F j * Y w j) * ∑ k ∈ c, G k * Z w k) := by
  symm; simp only [mul_assoc]; simp only [sum_mul]; simp only [mul_sum]
  --> ⊢ ∑ x ∈ W, ∑ x_1 ∈ a, ∑ x_2 ∈ b, ∑ i ∈ c, K x * (E x_1 * X x x_1 * (F x_2 * Y x x_2 * (G i * Z x i))) = ∑ x ∈ a, ∑ x_1 ∈ b, ∑ x_2 ∈ c, ∑ i ∈ W, E x * (F x_1 * (G x_2 * (K i * (X i x * (Y i x_1 * Z i x_2)))))
  rw [sum_comm]; sc i h; rw [sum_comm]; sc j h; rw [sum_comm]; sc k h; sc w h; /-> i : ℕ;  h✝² : i ∈ a;  j : ℕ;  h✝¹ : j ∈ b;  k : ℕ;  h✝ : k ∈ c;  w : ℕ;  h : w ∈ W  ⊢ K w * (E i * X w i * (F j * Y w j * (G k * Z w k))) = E i * (F j * (G k * (K w * (X w i * (Y w j * Z w k))))) -/ ring
theorem Om_h {p q} (hp : 0 < p) (hq : 0 < q) (P Q : Space) (a b c d e f) :
    ∫ x, ∫ y, hermiteGauss p ![a,b,c] (P - x) * hermiteGauss q ![d,e,f] (Q - y) * om (x - y) =
    ∑ w ∈ range wn, (let m := p * q / (p + q); let z := m * |wa w| / (m + |wa w|)
     wc w * √(Real.pi / (p + q)) ^ 3 * √(Real.pi / (m + |wa w|)) ^ 3 * Real.exp (-z * ‖P - Q‖ ^ 2) *
      (((-1)^d * qm_gauss_derivative (a+d) z (P 0 - Q 0)) * ((-1)^e * qm_gauss_derivative (b+e) z (P 1 - Q 1)) * ((-1)^f * qm_gauss_derivative (c+f) z (P 2 - Q 2)))) := by
  have m : 0 < p * q / (p + q) := by positivity
  rw [hermiteGauss_interaction hp hq om_w]
  --> ⊢ (-1) ^ (![d, e, f] 0 + ![d, e, f] 1 + ![d, e, f] 2) * √(Real.pi / (p + q)) ^ 3 * ∫ (x : Space), om (x - Q) * hermiteGauss (p * q / (p + q)) (![a, b, c] + ![d, e, f]) (P - x) = …
  simp only [om, sum_mul]
  rw [integral_finsetSum _ (by intros; fun_prop (disch := positivity)), mul_sum]; sc w h
  --> w : ℕ;  h : w < wn  ⊢ (long)
  simp only [mul_assoc (wc w)]
  rw [integral_const_mul, hermiteGauss_gaussian m (abs_nonneg _)]
  simp only [hermiteGauss, Fin.prod_univ_three, Pi.add_apply, Matrix.cons_val, PiLp.sub_apply]; ring
def Pr (i j : ℕ) (x : Space) := BB i x * BB j x
@[fun_prop] theorem Pr_r (i j) : Rapid (Pr i j) := by unfold Pr; /-> ⊢ Rapid fun x => BB i x * BB j x -/ fun_prop
theorem eR_eq {A B u v i j k l} (a : uok (4*A+B) u i j) (b : uok (4*A+B) v k l) : eRg A B u v = Om (Pr i j) (Pr k l) := by
  have e {u i j} (a : uok (4*A+B) u i j) : Pr i j = Pr (u1 (4*A+B) u) (u2 (4*A+B) u) := by
    ext x; rcases a.2 with h | h <;> simp only [Pr, h.1, h.2]; /-> x : Space;  h : u1 (4 * A + B) u = j ∧ u2 (4 * A + B) u = i  ⊢ BB i x * BB j x = BB j x * BB i x -/ ring
  rw [e a, e b]
  --> ⊢ eRg A B u v = Om (Pr (u1 (4 * A + B) u) (u2 (4 * A + B) u)) (Pr (u1 (4 * A + B) v) (u2 (4 * A + B) v))
  have p (s t) := add_pos (ea_pos s) (ea_pos t)
  --> p : ∀ (s t : ℕ), 0 < ea s + ea t
  refine Eq.trans ?_ (gto_interaction (p _ _) (p _ _) om_w).symm
  simp only [hermiteSum, Om_h (p _ _) (p _ _), sep3]
  simp only [eRg, eFg, a.1.1, a.1.2, b.1.1, b.1.2, FF, pow_add]
  rw [sep3]; sc w h
  --> w : ℕ;  h : w < wn  ⊢ (long)
  simp only [gd_ax]
  congr 1
  · simp only [nsq, sum_range_succ, sum_range_zero, zero_add]; rfl
  · simp only [eNg, mul_assoc ((-1 : ℝ) ^ _), mul_left_comm ((-1 : ℝ) ^ _)]; rfl
theorem eV_eq {A B u v i j k l} (a : uok (4*A+B) u i j) (b : uok (4*A+B) v k l) : eVg A B u v = Om (Pr i j) (Pr k l) := by
  have e (u v) (h : v ≤ u) : eUg A B u v = eRg A B u v := by
    unfold eUg eTg; /-> ⊢ (if u < uH (4 * A + B) ∨ 2 * uH (4 * A + B) ≤ u then if v ≤ u then eRg A B u v else eRg A B (2 * uH (4 * A + B) - 1 - u) (2 * uH (4 * A + B) - v) else if 2 * uH (4 * A + B) - v ≤ 2 * uH (4 * A + B) - 1 - u then eRg A B (2 * uH (4 * A + B) - 1 - u) (2 * uH (4 * A + B) - v) else eRg A B (2 * uH (4 * A + B) - 1 - (2 * uH (4 * A + B) - 1 - u)) (2 * uH (4 * A + B) - (2 * uH (4 * A + B) - v))) = eRg A B u v -/ split_ifs <;> first | omega | (congr 1 <;> omega)
  unfold eVg; split_ifs with h
  --> h : v ≤ u  ⊢ eUg A B u v = Om (Pr i j) (Pr k l)
  · rw [e _ _ h, eR_eq a b]
  --> h : ¬v ≤ u  ⊢ eUg A B v u = Om (Pr i j) (Pr k l)
  · rw [e _ _ (by omega), eR_eq b a, Om_comm (Pr_r _ _) (Pr_r _ _)]
def pp (A p q : ℕ) := ten (ph A p) (ph A q)
@[fun_prop] theorem pp_r (A p q) : Rapid (pp A p q) := ten_r (ph_r _ _) (ph_r _ _)
def GG (A B r s p q : ℕ) := Om (fun x => ph A q x * ph B s x) fun x => ph A p x * ph B r x
theorem GG_sw (A B r s p q) : GG A B r s p q = GG A B s r q p := Om_comm (by fun_prop) (by fun_prop)
theorem GG_eq (A B r s p q) : ∫ x, pp A p q x * (pp B r s x * om2 x) = GG A B r s p q := by
  rw [GG_sw, GG, Om, ← int_two (f := fun x y => ph A p x * ph B r x * (ph A q y * ph B s y) * om (x - y)) (Om_i (f := fun x => ph A p x * ph B r x) (g := fun x => ph A q x * ph B s x) (by fun_prop) (by fun_prop))]
  --> ⊢ … = ∫ (x : Config 2), ph A p (x 0) * ph B r (x 0) * (ph A q (x 1) * ph B s (x 1)) * om (x 0 - x 1)
  congr 1; ext x; simp only [pp, ten, om2]; /-> x : Config 2  ⊢ ph A p (x 0) * ph A q (x 1) * (ph B r (x 0) * ph B s (x 1) * om (x 0 - x 1)) = … -/ ring
theorem gD_eq (h : Eri.Facts) {A B} (a : A ≤ B) (b : B < 4) (r s p q) : gDg A B r s p q = GG A B r s p q := by
  trans eZg A B r s p q
  --> ⊢ gDg A B r s p q = eZg A B r s p q
  · interval_cases B <;> interval_cases A <;> simp [gDg]
  --> ⊢ eZg A B r s p q = GG A B r s p q
  have k := h.1 B b A (by omega)
  --> k : ∀ i < fn A, ∀ j < fn B, (s1 (4 * A + B) (us (4 * A + B) (ux (4 * A + B) i j)) = bs (u1 (4 * A + B) (ux (4 * A + B) i j)) ∧ s2 (4 * A + B) (us (4 * A + B) (ux (4 * A + B) i j)) = bs (u2 (4 * A + B) (ux (4 * A + B) i j))) ∧ (u1 (4 * A + B) (ux (4 * A + B) i j) = fi A i ∧ u2 (4 * A + B) (ux (4 * A + B) i j) = fi B j ∨ u1 (4 * A + B) (ux (4 * A + B) i j) = fi B j ∧ u2 (4 * A + B) (ux (4 * A + B) i j) = fi A i)
  have e1 (q j x) : ph A q x * BB j x = ∑ i ∈ range (fn A), fU A q i * Pr (fi A i) j x := by simp only [ph, Pr, sum_mul, mul_assoc]
  have e2 (q s x) : ph A q x * ph B s x = ∑ j ∈ range (fn B), fU B s j * (ph A q x * BB (fi B j) x) := by rw [ph.eq_1 B, mul_sum]; sc j h; /-> j : ℕ;  h : j < fn B  ⊢ ph A q x * (fU B s j * BB (fi B j) x) = fU B s j * (ph A q x * BB (fi B j) x) -/ ring
  refine Om_sum (by fun_prop) (fun j hj => ?_) (by intro; fun_prop) (e2 p r)
  --> j : ℕ;  hj : j < fn B
  --> ⊢ eYg A B q s j p = Om (fun x => ph A q x * ph B s x) fun x => ph A p x * BB (fi B j) x
  refine Om_sum (by fun_prop) (fun i hi => ?_) (by intro; fun_prop) (e1 p _)
  --> i : ℕ;  hi : i < fn A
  --> ⊢ eXg A B (ux (4 * A + B) i j) q s = Om (fun x => ph A q x * ph B s x) (Pr (fi A i) (fi B j))
  rw [Om_comm (by fun_prop) (by fun_prop)]
  --> ⊢ eXg A B (ux (4 * A + B) i j) q s = Om (Pr (fi A i) (fi B j)) fun x => ph A q x * ph B s x
  refine Om_sum (by fun_prop) (fun m hm => ?_) (by intro; fun_prop) (e2 q s)
  --> m : ℕ;  hm : m < fn B
  --> ⊢ eWg A B (ux (4 * A + B) i j) m q = Om (Pr (fi A i) (fi B j)) fun x => ph A q x * BB (fi B m) x
  exact Om_sum (by fun_prop) (fun l hl => eV_eq (k i hi j hj) (k l hl m hm)) (by intro; fun_prop) (e1 q _)
def chi (a : ℕ) (x : Config 2) := ∑ p ∈ range (fm (rA a)), ∑ q ∈ range (p+1), L0 a p q * sg a (pp (rA a) p q x) (pp (rA a) q p x)
theorem sg_eq (a x y) : sg a x y = x + sg a 0 1 * y := by unfold sg; /-> ⊢ (if rS a = 0 then x + y else x - y) = x + (if rS a = 0 then 0 + 1 else 0 - 1) * y -/ split_ifs <;> ring
@[fun_prop] theorem chi_r (a) : Rapid (chi a) := by unfold chi; simp only [sg_eq a (pp _ _ _ _)]; /-> ⊢ Rapid fun x => ∑ x_1 ∈ range (fm (rA a)), ∑ x_2 ∈ range (x_1 + 1), L0 a x_1 x_2 * (pp (rA a) x_1 x_2 x + sg a 0 1 * pp (rA a) x_2 x_1 x) -/ fun_prop
theorem chi_i (a) {f : Config 2 → ℝ} (hf : Rapid f) : ∫ x, chi a x * f x = ∑ p ∈ range (fm (rA a)), ∑ q ∈ range (p+1), L0 a p q * sg a (∫ x, pp (rA a) p q x * f x) (∫ x, pp (rA a) q p x * f x) := by
  obtain ⟨s, e⟩ : ∃ s, ∀ x y, sg a x y = x + s * y := ⟨_, sg_eq a⟩
  simp only [chi, e, sum_mul, mul_assoc, add_mul]
  --> ⊢ ∫ (x : Config 2), ∑ x_1 ∈ range (fm (rA a)), ∑ x_2 ∈ range (x_1 + 1), L0 a x_1 x_2 * (pp (rA a) x_1 x_2 x * f x + s * (pp (rA a) x_2 x_1 x * f x)) = ∑ x ∈ range (fm (rA a)), ∑ x_1 ∈ range (x + 1), L0 a x x_1 * ((∫ (x_2 : Config 2), pp (rA a) x x_1 x_2 * f x_2) + s * ∫ (x_2 : Config 2), pp (rA a) x_1 x x_2 * f x_2)
  simp (disch := intros; fun_prop) only [integral_finsetSum, integral_const_mul, integral_add]
theorem gO_eq (h : Eri.Facts) {a b} (l : rA a ≤ rA b) (m : rA b < 4) : gOg a b = ∫ x, chi b x * (chi a x * om2 x) := by
  rw [chi_i b (by fun_prop)]
  --> ⊢ gOg a b = ∑ p ∈ range (fm (rA b)), ∑ q ∈ range (p + 1), L0 b p q * sg b (∫ (x : Config 2), pp (rA b) p q x * (chi a x * om2 x)) (∫ (x : Config 2), pp (rA b) q p x * (chi a x * om2 x))
  have e (r s) : ∫ x, pp (rA b) r s x * (chi a x * om2 x) = ∑ p ∈ range (fm (rA a)), ∑ q ∈ range (p+1), L0 a p q * sg a (GG (rA a) (rA b) r s p q) (GG (rA a) (rA b) r s q p) := by
    simp only [mul_left_comm (pp _ _ _ _)]; rw [chi_i a (by fun_prop)]; /-> ⊢ ∑ p ∈ range (fm (rA a)), ∑ q ∈ range (p + 1), L0 a p q * sg a (∫ (x : Config 2), pp (rA a) p q x * (pp (rA b) r s x * om2 x)) (∫ (x : Config 2), pp (rA a) q p x * (pp (rA b) r s x * om2 x)) = … -/ simp only [GG_eq]
  have s (r s) : ∫ x, pp (rA b) s r x * (chi a x * om2 x) = sg a 0 1 * ∫ x, pp (rA b) r s x * (chi a x * om2 x) := by
    simp only [e, mul_sum, GG_sw _ _ s r]; sc p h; sc q h; unfold sg; /-> p : ℕ;  h✝ : p < fm (rA a);  q : ℕ;  h : q < p + 1  ⊢ (L0 a p q * if rS a = 0 then GG (rA a) (rA b) r s q p + GG (rA a) (rA b) r s p q else GG (rA a) (rA b) r s q p - GG (rA a) (rA b) r s p q) = (if rS a = 0 then 0 + 1 else 0 - 1) * (L0 a p q * if rS a = 0 then GG (rA a) (rA b) r s p q + GG (rA a) (rA b) r s q p else GG (rA a) (rA b) r s p q - GG (rA a) (rA b) r s q p) -/ split_ifs <;> ring
  trans (1 + sg a 0 1 * sg b 0 1) * ∑ r ∈ range (fm (rA b)), ∑ s ∈ range (r+1), L0 b r s * gHg (rA b) r s a
  --> ⊢ gOg a b = (1 + sg a 0 1 * sg b 0 1) * ∑ r ∈ range (fm (rA b)), ∑ s ∈ range (r + 1), L0 b r s * gHg (rA b) r s a
  · by_cases x : rS a = 0 <;> by_cases y : rS b = 0 <;> norm_num [gOg, sg, x, y]
  --> ⊢ (1 + sg a 0 1 * sg b 0 1) * ∑ r ∈ range (fm (rA b)), ∑ s ∈ range (r + 1), L0 b r s * gHg (rA b) r s a = …
  simp only [mul_sum]; sc r hr; sc t ht
  --> r : ℕ;  hr : r < fm (rA b);  t : ℕ;  ht : t < r + 1
  --> ⊢ (1 + sg a 0 1 * sg b 0 1) * (L0 b r t * gHg (rA b) r t a) = L0 b r t * sg b (∫ (x : Config 2), pp (rA b) r t x * (chi a x * om2 x)) (∫ (x : Config 2), pp (rA b) t r x * (chi a x * om2 x))
  have : gHg (rA b) r t a = ∫ x, pp (rA b) r t x * (chi a x * om2 x) := by
    rw [e, gHg, if_pos ⟨l, hr, by omega⟩]; sc p hp; sc q hq; /-> p : ℕ;  hp : p < fm (rA a);  q : ℕ;  hq : q < p + 1  ⊢ (if L0 a p q = 0 then 0 else L0 a p q * sg a (gDg (rA a) (rA b) r t p q) (gDg (rA a) (rA b) r t q p)) = L0 a p q * sg a (GG (rA a) (rA b) r t p q) (GG (rA a) (rA b) r t q p) -/ split_ifs with z <;> simp [z, gD_eq h l m]
  rw [s r t, ← this, sg_eq b (gHg _ _ _ _)]; /-> ⊢ … = L0 b r t * (gHg (rA b) r t a + sg b 0 1 * (sg a 0 1 * gHg (rA b) r t a)) -/ ring
theorem gram_le (h : Eri.Facts) (c : ℕ → ℝ) : ∫ x, (∑ a ∈ range (off 4), c a * chi a x) * (∑ a ∈ range (off 4), c a * (chi a x * om2 x)) ≤ ∑ a ∈ range (off 4), c a ^ 2 := by
  have p : psd (off 4) fun a b => (if a = b then 1 else 0) - (if a = b then gOg a b else if a < b then 2 * gOg a b else 0) := by
    have e : gDt = gDg := rfl
    have e : gOt = gOg := by unfold gOt gOg gHt gHg; rw [e]
    simpa only [e, Nat.cast_ite, Nat.cast_one, Nat.cast_zero] using h.2.2.2.1
  have q : 0 ≤ quad _ _ c := p c
  --> q : 0 ≤ quad (off 4) (fun a b => (if a = b then 1 else 0) - if a = b then gOg a b else if a < b then 2 * gOg a b else 0) c
  rw [quad_sub, quad_diagonal, sub_nonneg] at q
  --> q : quad (off 4) (fun a b => …) c ≤ ∑ i ∈ range (off 4), 1 * c i ^ 2
  simp only [one_mul] at q
  --> q : … ≤ ∑ x ∈ range (off 4), c x ^ 2
  refine le_of_eq_of_le ?_ q
  --> ⊢ … = quad (off 4) (fun a b => if a = b then gOg a b else if a < b then 2 * gOg a b else 0) c
  rw [integral_sum_mul_sum _ _ _ _ (by intros; fun_prop), quad, sum_half, sum_half]; sc b hb; sc a ha
  --> b : ℕ;  hb : b < off 4;  a : ℕ;  ha : a < b + 1
  --> ⊢ hw b a * ((c b * ∫ (x : Config 2), chi b x * (chi a x * om2 x)) * c a + (c a * ∫ (x : Config 2), chi a x * (chi b x * om2 x)) * c b) = hw b a * ((c b * if b = a then gOg b a else if b < a then 2 * gOg b a else 0) * c a + (c a * …) * c b)
  have m := h.2.1 b hb
  --> m : rA b < 4
  rcases (Nat.le_of_lt_succ ha).eq_or_lt with rfl | l
  --> hb : a < off 4;  ha : a < a + 1;  m : rA a < 4
  --> ⊢ hw a a * ((c a * ∫ (x : Config 2), chi a x * (chi a x * om2 x)) * c a + (c a * ∫ (x : Config 2), chi a x * (chi a x * om2 x)) * c a) = hw a a * ((c a * if a = a then gOg a a else if a < a then 2 * gOg a a else 0) * c a + (c a * if a = a then gOg a a else if a < a then 2 * gOg a a else 0) * c a)
  · simp [gO_eq h le_rfl m]
  --> l : a < b
  · simp only [l, l.ne, l.ne', l.not_gt, if_true, if_false, gO_eq h (h.2.2.1 b hb a l) m, mul_left_comm (chi a _)]; /-> ⊢ hw b a * (… + (c a * ∫ (x : Config 2), chi b x * (chi a x * om2 x)) * c b) = hw b a * (c b * 0 * c a + c a * (2 * ∫ (x : Config 2), chi b x * (chi a x * om2 x)) * c b) -/ ring
end
end

-- Module Box
def Box.Facts : Prop :=
  ((∀ «g» : ℕ, «g» < (Numerics.«vn») → ((Numerics.«vA» «g») < (5 : ℕ))) ∧ ((∀ «j» : ℕ, «j» < (Numerics.«onn») → ((Numerics.«oA» «j») < (5 : ℕ))) ∧ (∀ «j» : ℕ, «j» < (Numerics.«yn») → ((Numerics.«yA» «j») < (5 : ℕ))))) ∧
  (((Numerics.«mesh» (0 : ℕ)) = (0 : ℝ)) ∧ (((Numerics.«mesh» (4096 : ℕ)) = (0 : ℝ)) ∧ (((|(Numerics.«mesh» (4095 : ℕ))|) < (1000 : ℝ)) ∧ (∀ «A» : ℕ, «A» < (5 : ℕ) → (∀ «k» : ℕ, «k» < (3 : ℕ) → ((|(Numerics.«nX» «A» «k»)|) < (24 : ℝ))))))) ∧
  (∀ «w» : ℕ, «w» < (2 : ℕ) → ((Numerics.«thr» «w») < (∑ «A» ∈ Finset.range (5 : ℕ), (Numerics.«cell» «w» «A» (4095 : ℕ))))) ∧
  (∀ «w» : ℕ, «w» < (2 : ℕ) → ((Numerics.«bad» «w» (45 : ℕ) (0 : ℝ) (0 : ℝ) (0 : ℝ) (1024 : ℝ)) = (0 : ℕ))) ∧
  True
section
noncomputable section
open QM Finset Numerics
theorem sel_eq (a b) : sel a b = if a = b then 1 else 0 := by unfold sel; split_ifs <;> norm_num
theorem min_if {r n f P} (c : Prop) [Decidable c] (h : Minorant r n f P) : Minorant r n (fun x => if c then f x else 0) fun r R k => if c then P r R k else 0 := by
  by_cases a : c
  --> a : c
  · simpa [a] using h
  --> a : ¬c
  · simp [a, Minorant]
def gS (c d a x : ℝ) := c * Real.exp (-a * x ^ 2) + d * x ^ 2 * Real.exp (-a * x ^ 2)
theorem min_G (r c d a b) : Minorant r 2 (gS c d (posi a + posi b)) (lowG c d (posi a + posi b)) :=
  have p := add_pos (posi_pos a) (posi_pos b)
  (minorant_gaussian c p.le).add (minorant_shell d p)
def oF (w j x) := ∑ a ∈ range 2, ∑ b ∈ range 2, gS (oc j a * oc j b * o0 w j (posi (oa j b))) (oc j a * oc j b * o2 w j (posi (oa j b))) (posi (oa j a) + posi (oa j b)) x
def yF (w j x) := gS (yc j ^ 2 * y0 w j) (yc j ^ 2 * y2 w j) (posi (ya j) + posi (ya j)) x
def yG (w j) (x : ℝ) := sel w 0 * yc j ^ 2 * posi (yz j) * Real.exp (-(posi (ya j) + posi (ya j)) * x ^ 2) / x
def rF (w A : ℕ) (x : ℝ) := (∑ g ∈ range vn, if vA g = A then sel w 0 * vc g * Real.exp (-posi (va g) * x ^ 2) else 0) + (∑ j ∈ range onn, if oA j = A then oF w j x else 0) + (∑ j ∈ range yn, if yA j = A then yF w j x else 0) + ∑ j ∈ range yn, if yA j = A then yG w j x else 0
def Ins (x : ℝ) (d i : ℕ) := |mesh (i * 2 ^ d)| ≤ x ∧ (|mesh ((i+1) * 2 ^ d)| = 0 ∨ x ≤ |mesh ((i+1) * 2 ^ d)|) ∧ (i+1) * 2 ^ d ≤ 4096
theorem cell_le (w A) {x i} (p : 0 < x) (h : Ins x 0 i) : cell w A i ≤ rF w A x := by
  simp only [Ins, pow_zero, mul_one] at h
  --> h : |mesh i| ≤ x ∧ (|mesh (i + 1)| = 0 ∨ x ≤ |mesh (i + 1)|) ∧ i + 1 ≤ 4096
  refine add_le_add ?_ (sum_le_sum fun j _ => ?_)
  --> ⊢ cP w A |mesh i| |mesh (i + 1)| 0 + ∑ k ∈ range 2, min 0 (cP w A |mesh i| |mesh (i + 1)| (k + 1)) ≤ ((∑ g ∈ range vn, if vA g = A then sel w 0 * vc g * Real.exp (-posi (va g) * x ^ 2) else 0) + ∑ j ∈ range onn, if oA j = A then oF w j x else 0) + ∑ j ∈ range yn, if yA j = A then yF w j x else 0
  · have m (r) : Minorant r 2 _ (cP w A) := ((Minorant.sum (J := vn) fun g _ => min_if (vA g = A) (minorant_gaussian (sel w 0 * vc g) (posi_pos (va g)).le)).add
      (Minorant.sum (J := onn) fun j _ => min_if (f := oF w j) (oA j = A) (Minorant.sum fun a _ => Minorant.sum fun b _ => min_G _ _ _ _ _))).add (Minorant.sum (J := yn) fun j _ => min_if (f := yF w j) (yA j = A) (min_G _ _ _ _ _))
    --> m : ∀ (r : ℝ), Minorant r 2 (fun x => ((∑ j ∈ range vn, if vA j = A then sel w 0 * vc j * Real.exp (-posi (va j) * x ^ 2) else 0) + ∑ j ∈ range onn, if oA j = A then oF w j x else 0) + ∑ j ∈ range yn, if yA j = A then yF w j x else 0) (cP w A)
    have := Minorant.le (h := m _) (B := cP w A |mesh i| |mesh (i+1)| 0 + ∑ k ∈ range 2, min 0 (cP w A |mesh i| |mesh (i+1)| (k+1))) (g := fun k => |mesh (i + k)|) (m := 1) (fun k hk => by obtain rfl : k = 0 := (by omega); exact le_rfl) one_pos (abs_nonneg _) p h.1 h.2.1
    --> this : cP w A |mesh i| |mesh (i + 1)| 0 + ∑ k ∈ range 2, min 0 (cP w A |mesh i| |mesh (i + 1)| (k + 1)) ≤ ((∑ j ∈ range vn, if vA j = A then sel w 0 * vc j * Real.exp (-posi (va j) * x ^ 2) else 0) + ∑ j ∈ range onn, if oA j = A then oF w j x else 0) + ∑ j ∈ range yn, if yA j = A then yF w j x else 0
    exact this
  --> j : ℕ;  x✝ : j ∈ range yn
  --> ⊢ (if yA j = A then if 0 < |mesh (i + 1)| then sel w 0 * yc j ^ 2 * posi (yz j) * Real.exp (-(posi (ya j) + posi (ya j)) * |mesh (i + 1)| ^ 2) / |mesh (i + 1)| else 0 else 0) ≤ if yA j = A then yG w j x else 0
  · have : 0 ≤ sel w 0 := by rw [sel_eq]; /-> ⊢ 0 ≤ if w = 0 then 1 else 0 -/ positivity
    have := posi_pos (yz j); have := posi_pos (ya j)
    --> this✝ : 0 < posi (yz j);  this : 0 < posi (ya j)
    unfold yG; split_ifs with a b
    --> a : yA j = A;  b : 0 < |mesh (i + 1)|
    --> ⊢ … ≤ sel w 0 * yc j ^ 2 * posi (yz j) * Real.exp (-(posi (ya j) + posi (ya j)) * x ^ 2) / x
    · have := h.2.1.resolve_left b.ne'; simp only [neg_mul]; /-> this : x ≤ |mesh (i + 1)|  ⊢ sel w 0 * yc j ^ 2 * posi (yz j) * Real.exp (-((posi (ya j) + posi (ya j)) * |mesh (i + 1)| ^ 2)) / |mesh (i + 1)| ≤ sel w 0 * yc j ^ 2 * posi (yz j) * Real.exp (-((posi (ya j) + posi (ya j)) * x ^ 2)) / x -/ gcongr
    --> a : yA j = A;  b : ¬0 < |mesh (i + 1)|
    --> ⊢ 0 ≤ sel w 0 * yc j ^ 2 * posi (yz j) * Real.exp (-(posi (ya j) + posi (ya j)) * x ^ 2) / x
    · positivity
    --> a : ¬yA j = A  ⊢ 0 ≤ 0
    · rfl
theorem Ins.l {x d i} (h : Ins x (d+1) i) (a : x ≤ |mesh ((2*i+1)*2^d)|) : Ins x d (2*i) :=
  ⟨by convert h.1 using 3; ring, .inr a, le_trans (by ring_nf; omega) h.2.2⟩
theorem Ins.r {x d i} (h : Ins x (d+1) i) (a : |mesh ((2*i+1)*2^d)| ≤ x) : Ins x d (2*i+1) :=
  ⟨a, by rw [show (2*i+1+1)*2^d = (i+1)*2^(d+1) by ring]; /-> ⊢ (|mesh ((i + 1) * 2 ^ (d + 1))| = 0 ∨ x ≤ |mesh ((i + 1) * 2 ^ (d + 1))|) ∧ (i + 1) * 2 ^ (d + 1) ≤ 4096 -/ exact h.2⟩
theorem seg_le (w A) {x d i} (p : 0 < x) (h : Ins x d i) : seg d w A i ≤ rF w A x := by
  induction d generalizing i with
  --> h : Ins x 0 i  ⊢ seg 0 w A i ≤ rF w A x
  | zero => rw [seg]; /-> ⊢ (if 0 = 0 then cell w A i else if i < 2048 then min (seg (0 - 1) w A (2 * i)) (seg (0 - 1) w A (2 * i + 1)) else 0) ≤ rF w A x -/ simpa using cell_le w A p h
  | succ d ih =>
    --> ih : ∀ {i : ℕ}, Ins x d i → seg d w A i ≤ rF w A x;  h : Ins x (d + 1) i
    --> ⊢ seg (d + 1) w A i ≤ rF w A x
    have : i < 2048 := by have a := h.2.2; have := Nat.one_le_two_pow (n := d); rw [pow_succ] at a; /-> a : (i + 1) * (2 ^ d * 2) ≤ 4096;  this : 1 ≤ 2 ^ d -/ nlinarith
    rw [seg]; /-> ⊢ (if d + 1 = 0 then cell w A i else if i < 2048 then min (seg (d + 1 - 1) w A (2 * i)) (seg (d + 1 - 1) w A (2 * i + 1)) else 0) ≤ rF w A x -/ simpa [this] using (le_total _ _).imp (fun a => ih (h.l a)) fun a => ih (h.r a)
theorem lo_le (w A) {x d i a b} (p : 0 < x) (l : a ≤ x) (u : x ≤ b) (h : Ins x d i) : lo d w A i a b ≤ rF w A x := by
  induction d generalizing i with
  --> h : Ins x 0 i  ⊢ lo 0 w A i a b ≤ rF w A x
  | zero => rw [lo]; /-> ⊢ (if 0 = 0 then seg 0 w A i else if b < |mesh ((2 * i + 1) * 2 ^ (0 - 1))| then lo (0 - 1) w A (2 * i) a b else if |mesh ((2 * i + 1) * 2 ^ (0 - 1))| < a then lo (0 - 1) w A (2 * i + 1) a b else if a < mesh (i * 2 ^ 0) ∧ mesh ((i + 1) * 2 ^ 0 - 1) < b then seg 0 w A i else min (lo (0 - 1) w A (2 * i) a b) (lo (0 - 1) w A (2 * i + 1) a b)) ≤ rF w A x -/ simpa using seg_le w A p h
  | succ d ih =>
    --> ih : ∀ {i : ℕ}, Ins x d i → lo d w A i a b ≤ rF w A x;  h : Ins x (d + 1) i
    --> ⊢ lo (d + 1) w A i a b ≤ rF w A x
    rw [lo]; simp only [Nat.add_sub_cancel, Nat.succ_ne_zero, if_false, dite_false]; split_ifs with c c c
    --> c : b < |mesh ((2 * i + 1) * 2 ^ d)|  ⊢ lo d w A (2 * i) a b ≤ rF w A x
    · exact ih (h.l (u.trans c.le))
    --> c✝ : ¬b < |mesh ((2 * i + 1) * 2 ^ d)|;  c : |mesh ((2 * i + 1) * 2 ^ d)| < a
    --> ⊢ lo d w A (2 * i + 1) a b ≤ rF w A x
    · exact ih (h.r (c.le.trans l))
    --> c✝¹ : ¬b < |mesh ((2 * i + 1) * 2 ^ d)|;  c✝ : ¬|mesh ((2 * i + 1) * 2 ^ d)| < a
    --> c : a < mesh (i * 2 ^ (d + 1)) ∧ mesh ((i + 1) * 2 ^ (d + 1) - 1) < b  ⊢ seg (d + 1) w A i ≤ rF w A x
    · exact seg_le w A p h
    --> c✝¹ : ¬b < |mesh ((2 * i + 1) * 2 ^ d)|;  c✝ : ¬|mesh ((2 * i + 1) * 2 ^ d)| < a
    --> c : ¬(a < mesh (i * 2 ^ (d + 1)) ∧ mesh ((i + 1) * 2 ^ (d + 1) - 1) < b)
    --> ⊢ min (lo d w A (2 * i) a b) (lo d w A (2 * i + 1) a b) ≤ rF w A x
    · exact min_le_iff.2 ((le_total _ _).imp (fun a => ih (h.l a)) fun a => ih (h.r a))
theorem box_all (H : Box.Facts) {w} (hw : w < 2) (v : Space) (p : ∀ A, 0 < ‖v - vec (nX A)‖) : thr w ≤ ∑ A ∈ range 5, rF w A ‖v - vec (nX A)‖ := by
  obtain ⟨-, ⟨m0, m1, m2, m3⟩, f, b, -⟩ := H
  --> m0 : mesh 0 = 0;  m1 : mesh 4096 = 0;  m2 : |mesh 4095| < 1000;  m3 : ∀ A < 5, ∀ k < 3, |nX A k| < 24
  --> f : ∀ w < 2, thr w < ∑ A ∈ range 5, cell w A 4095;  b : ∀ w < 2, bad w 45 0 0 0 1024 = 0
  have k (d) : ∀ x y z h, bad w d x y z h = 0 → |v 0 - x| ≤ h → |v 1 - y| ≤ h → |v 2 - z| ≤ h → thr w ≤ ∑ A ∈ range 5, rF w A ‖v - vec (nX A)‖ := by
    induction d with
    --> ⊢ ∀ (x y z h : ℝ), bad w 0 x y z h = 0 → …
    | zero => intro x y z h e; rw [bad] at e; /-> x y z h : ℝ -/ simp at e
    | succ d ih =>
      --> ih : ∀ (x y z h : ℝ), bad w d x y z h = 0 → |v.ofLp 0 - x| ≤ h → |v.ofLp 1 - y| ≤ h → |v.ofLp 2 - z| ≤ h → thr w ≤ ∑ A ∈ range 5, rF w A ‖v - vec (nX A)‖
      --> ⊢ ∀ (x y z h : ℝ), bad w (d + 1) x y z h = 0 → …
      intro x y z h e a b c
      --> x y z h : ℝ;  e : bad w (d + 1) x y z h = 0;  a : |v.ofLp 0 - x| ≤ h;  b : |v.ofLp 1 - y| ≤ h
      --> c : |v.ofLp 2 - z| ≤ h
      rw [bad] at e; simp only [Nat.add_sub_cancel, Nat.succ_ne_zero, if_false, dite_false] at e
      split_ifs at e with t
      --> t : thr w < bx w x y z h;  e : 0 = 0
      · refine t.le.trans (sum_le_sum fun A _ => ?_)
        --> A : ℕ;  x✝ : A ∈ range 5
        --> ⊢ lo 12 w A 0 (√(∑ k ∈ range 3, (pick k x y z - nX A k) ^ 2) - 1.74 * h) (√(∑ k ∈ range 3, (pick k x y z - nX A k) ^ 2) + 1.74 * h) ≤ rF w A ‖v - vec (nX A)‖
        let q := vec fun k => pick k x y z
        have e1 : √(∑ k ∈ range 3, (pick k x y z - nX A k) ^ 2) = ‖q - vec (nX A)‖ := by
          rw [← Real.sqrt_sq (norm_nonneg (q - _)), nsq]; /-> ⊢ … = √((q - vec (nX A)).ofLp 0 ^ 2 + (q - vec (nX A)).ofLp 1 ^ 2 + (q - vec (nX A)).ofLp 2 ^ 2) -/ simp [q, sum_range_succ]
        have h0 := (abs_nonneg _).trans a
        --> h0 : 0 ≤ h
        have s {t : ℝ} (a : |t| ≤ h) : t ^ 2 ≤ h ^ 2 := sq_le_sq' (abs_le.1 a).1 (abs_le.1 a).2
        have e2 : ‖v - q‖ ≤ 1.74 * h := by
          apply le_of_sq_le_sq _ (by positivity); rw [nsq]; simp [q, pick]; /-> ⊢ (v.ofLp 0 - x) ^ 2 + (v.ofLp 1 - y) ^ 2 + (v.ofLp 2 - z) ^ 2 ≤ (1.74 * h) ^ 2 -/ nlinarith [s a, s b, s c, sq_nonneg h]
        have e3 := abs_le.1 (abs_norm_sub_norm_le (v - vec (nX A)) (q - vec (nX A)))
        --> e3 : -‖v - vec (nX A) - (q - vec (nX A))‖ ≤ ‖v - vec (nX A)‖ - ‖q - vec (nX A)‖ ∧ ‖v - vec (nX A)‖ - ‖q - vec (nX A)‖ ≤ ‖v - vec (nX A) - (q - vec (nX A))‖
        rw [sub_sub_sub_cancel_right] at e3
        --> e3 : -‖v - q‖ ≤ ‖v - vec (nX A)‖ - ‖q - vec (nX A)‖ ∧ ‖v - vec (nX A)‖ - ‖q - vec (nX A)‖ ≤ ‖v - q‖
        rw [e1]; /-> ⊢ lo 12 w A 0 (‖q - vec (nX A)‖ - 1.74 * h) (‖q - vec (nX A)‖ + 1.74 * h) ≤ rF w A ‖v - vec (nX A)‖ -/ exact lo_le w A (p A) (by linarith) (by linarith) (by simp [Ins, m0, m1])
      --> t : ¬thr w < bx w x y z h;  h✝ : ¬bx w x y z 0 < thr w
      · simp only [Nat.add_eq_zero_iff] at e
        have s {t x : ℝ} (a : |t - x| ≤ h) : |t - (x - h/2)| ≤ h/2 ∨ |t - (x + h/2)| ≤ h/2 := by
          simp only [abs_le] at a ⊢; /-> a : -h ≤ t - x ∧ t - x ≤ h  ⊢ -(h / 2) ≤ t - (x - h / 2) ∧ t - (x - h / 2) ≤ h / 2 ∨ -(h / 2) ≤ t - (x + h / 2) ∧ t - (x + h / 2) ≤ h / 2 -/ refine (le_total t x).imp ?_ ?_ <;> intro <;> constructor <;> linarith
        rcases s a with a | a <;> rcases s b with b | b <;> rcases s c with c | c <;> exact ih _ _ _ _ (by simp only [e]) a b c
  by_cases c : ∀ i, |v i| ≤ 1024
  --> c : ∀ (i : Fin 3), |v.ofLp i| ≤ 1024
  · exact k _ _ _ _ _ (b w hw) (by simpa using c 0) (by simpa using c 1) (by simpa using c 2)
  --> c : ¬∀ (i : Fin 3), |v.ofLp i| ≤ 1024
  push Not at c; obtain ⟨i, c⟩ := c
  --> i : Fin 3;  c : 1024 < |v.ofLp i|
  refine (f w hw).le.trans (sum_le_sum fun A a => cell_le w A (p A) ⟨?_, by simp [m1]⟩)
  --> A : ℕ;  a : A ∈ range 5  ⊢ |mesh (4095 * 2 ^ 0)| ≤ ‖v - vec (nX A)‖
  have a1 : |v i - nX A i| ≤ _ := PiLp.norm_apply_le (v - vec (nX A)) i
  --> a1 : |v.ofLp i - nX A ↑i| ≤ ‖v - vec (nX A)‖
  have := m3 A (mem_range.1 a) i i.2; have := abs_sub_abs_le_abs_sub (v i) (nX A i)
  --> this✝ : |nX A ↑i| < 24;  this : |v.ofLp i| - |nX A ↑i| ≤ |v.ofLp i - nX A ↑i|
  simp only [pow_zero, mul_one]; /-> ⊢ |mesh 4095| ≤ ‖v - vec (nX A)‖ -/ linarith
def VV (x : Space) := ∑ g ∈ range vn, vc g * Ga (posi (va g)) (nX (vA g)) x
@[fun_prop] theorem VV_t : Tempered VV := Tempered.sum _ fun _ _ => (Tempered.const _).mul (Ga_t _ _)
theorem atoms {n} {a : ℕ → ℕ} (h : ∀ j < n, a j < 5) (f : ℕ → ℕ → ℝ) : ∑ A ∈ range 5, ∑ j ∈ range n, (if a j = A then f j A else 0) = ∑ j ∈ range n, f j (a j) := by
  rw [sum_comm]; sc j k; simp [h j k]
theorem box_le (H : Box.Facts) {w} (hw : w < 2) : ∀ᵐ v : Space, thr w ≤ sel w 0 * VV v + ∑ j ∈ range onn, oF w j ‖v - vec (nX (oA j))‖ + ∑ j ∈ range yn, (yF w j ‖v - vec (nX (yA j))‖ + yG w j ‖v - vec (nX (yA j))‖) := by
  filter_upwards [ae_all_iff.2 fun A => Measure.ae_ne volume (vec (nX A))] with v p
  --> v : Space;  p : ∀ (i : ℕ), v ≠ vec (nX i)
  have := box_all H hw v fun A => norm_sub_pos_iff.2 (p A)
  --> this : thr w ≤ ∑ A ∈ range 5, rF w A ‖v - vec (nX A)‖
  simpa only [rF, sum_add_distrib, atoms H.1.1, atoms H.1.2.1, atoms H.1.2.2, VV, Ga, mul_sum, mul_assoc, add_assoc] using this
end
end

-- Module Ons
def Ons.Facts : Prop :=
  (∀ «a» : ℕ, «a» < (Numerics.«gN») → (((Numerics.«gj» «a») < (12 : ℕ)) ∧ ((((Numerics.«gA» «a») < (5 : ℕ)) ∨ ((Numerics.«CH» (Numerics.«cnt» (3 : ℕ) (0 : ℕ)) «a») = (0 : ℝ))) ∧ (∀ «k» : ℕ, «k» < (Numerics.«cnt» (3 : ℕ) (0 : ℕ)) → ((«a» < (Numerics.«gn»)) ∨ ((Numerics.«CH» … (the rest restates the numerics in Lean)
section
noncomputable section
open QM Finset Numerics
theorem gex_p (a) : 0 < gex a := one_div_pos.2 (add_pos (posi_pos _) (posi_pos _))
theorem kex_p (a) : 0 < kex a := one_div_pos.2 (add_pos (posi_pos _) (posi_pos _))
theorem mn_one {n f P} {r R x : ℝ} (h : Minorant r n f P) (p : 0 < x) (c : 0 ≤ r ∧ r ≤ x ∧ (R = 0 ∨ x ≤ R)) : P r R 0 + ∑ k ∈ range n, min 0 (P r R (k+1)) ≤ f x :=
  Minorant.le (g := fun k => if k = 0 then r else R) (m := 1) h (fun k hk => by obtain rfl : k = 0 := (by omega); exact le_rfl) one_pos c.1 p c.2.1 c.2.2
theorem pms_c {w} (h : 0 < pN w) {x : ℝ} (p : 0 < x) : ∃ i < pN w, 0 ≤ pms w i ∧ pms w i ≤ x ∧ (pms w (i+1) = 0 ∨ x ≤ pms w (i+1)) := by
  have n (i) : 0 ≤ pms w i := by unfold pms; /-> ⊢ 0 ≤ if i = 0 ∨ i = pN w then 0 else Real.exp (30 * ↑i / ↑(pN w) - 18) -/ split_ifs <;> positivity
  by_contra c; push Not at c
  --> c : ∀ i < pN w, 0 ≤ pms w i → pms w i ≤ x → pms w (i + 1) ≠ 0 ∧ pms w (i + 1) < x  ⊢ False
  have k (i) : i < pN w → pms w i ≤ x := by
    induction i with
    --> ⊢ 0 < pN w → pms w 0 ≤ x
    | zero => intro; simp [pms, p.le]
    --> ih : i < pN w → pms w i ≤ x  ⊢ i + 1 < pN w → pms w (i + 1) ≤ x
    | succ i ih => intro l; /-> l : i + 1 < pN w -/ exact (c i (by omega) (n i) (ih (by omega))).2.le
  refine (c (pN w - 1) (by omega) (n _) (k _ (by omega))).1 ?_
  --> ⊢ pms w (pN w - 1 + 1) = 0
  rw [Nat.sub_add_cancel h]; /-> ⊢ pms w (pN w) = 0 -/ simp [pms]
def Kf (r : ℝ) := ∑ j ∈ range 12, kco j * Real.exp (-kex j * r ^ 2)
def Wf (x : Config 2) := 1 / ‖x 0 - x 1‖ - Kf ‖x 0 - x 1‖ + k0
theorem Kf_t {n} (i j : Fin n) : Tempered fun x : Config n => Kf ‖x i - x j‖ := Tempered.sum _ fun a _ => (Tempered.const _).mul (Tempered.gaussian (by fun_prop) (kex_p a).le)
theorem Wf_w : Weight Wf := by
  have k (g : Config 2 → ℝ) (_ : Tempered g) : Weight fun x : Config 2 => 1 / ‖x 0 - x 1‖ - g x + k0 := by fun_prop
  exact k _ (Kf_t 0 1)
theorem Wf_v (i j : Fin 15) : Weight fun x : Config 15 => Wf ![x i, x j] := by
  have k (g : Config 15 → ℝ) (_ : Tempered g) : Weight fun x : Config 15 => 1 / ‖x i - x j‖ - g x + k0 := by fun_prop
  exact k _ (Kf_t i j)
theorem Wf_o (H : Ons.Facts) : ∀ᵐ x, 0 < om2 x ∧ 1 ≤ om2 x * Wf x := by
  filter_upwards [ae_distinct] with x d
  --> x : Config 2;  d : ∀ (i j : Fin 2), i ≠ j → x i ≠ x j
  have p := norm_sub_pos_iff.2 (d 0 1 (by decide))
  --> p : 0 < ‖x 0 - x 1‖
  obtain ⟨-, -, ⟨-, -, w0, w1⟩, ⟨n, h⟩, -⟩ := H
  --> w0 : wa 0 = 0;  w1 : 0 < wn;  n : 0 < pN 0
  --> h : ∀ i < pN 0, 0 < okp (lO (pms 0 i) (pms 0 (i + 1)) + wc 0) (lW (pms 0 i) (pms 0 (i + 1)) + k0)
  unfold om2 om Wf; generalize ‖x 0 - x 1‖ = r at p
  --> r : ℝ;  p : 0 < r
  --> ⊢ 0 < ∑ w ∈ range wn, wc w * Real.exp (-|wa w| * r ^ 2) ∧ 1 ≤ (∑ w ∈ range wn, wc w * Real.exp (-|wa w| * r ^ 2)) * (1 / r - Kf r + k0)
  obtain ⟨i, l, c⟩ := pms_c n p
  --> i : ℕ;  l : i < pN 0;  c : 0 ≤ pms 0 i ∧ pms 0 i ≤ r ∧ (pms 0 (i + 1) = 0 ∨ r ≤ pms 0 (i + 1))
  have h := lt_min_iff.1 (h i l)
  --> h : 0 < lO (pms 0 i) (pms 0 (i + 1)) + wc 0 ∧ 0 < … * (lW (pms 0 i) (pms 0 (i + 1)) + k0) - 1
  have a := mn_one (n := 3) (Minorant.sum (J := wn - 1) fun w _ => minorant_gaussian (wc (w+1)) (abs_nonneg (wa (w+1)))) p c
  --> a : ∑ j ∈ range (wn - 1), qm_below_gaussian (wc (j + 1)) |wa (j + 1)| 3 (pms 0 i) (pms 0 (i + 1)) 0 + ∑ k ∈ range 3, min 0 (∑ j ∈ range (wn - 1), qm_below_gaussian (wc (j + 1)) |wa (j + 1)| 3 (pms 0 i) (pms 0 (i + 1)) (k + 1)) ≤ ∑ j ∈ range (wn - 1), wc (j + 1) * Real.exp (-|wa (j + 1)| * r ^ 2)
  have b := mn_one (n := 2) ((minorant_poles 0 1 (by simp)).add (Minorant.sum (J := 12) fun j _ => minorant_gaussian (-kco j) (kex_p j).le)) p c
  --> b : qm_below_poles 0 1 2 (pms 0 i) (pms 0 (i + 1)) 0 + ∑ j ∈ range 12, qm_below_gaussian (-kco j) (kex j) 2 (pms 0 i) (pms 0 (i + 1)) 0 + ∑ k ∈ range 2, min 0 (qm_below_poles 0 1 2 (pms 0 i) (pms 0 (i + 1)) (k + 1) + ∑ j ∈ range 12, qm_below_gaussian (-kco j) (kex j) 2 (pms 0 i) (pms 0 (i + 1)) (k + 1)) ≤ 0 / r ^ 2 + 1 / r + ∑ j ∈ range 12, -kco j * Real.exp (-kex j * r ^ 2)
  change lO _ _ ≤ _ at a; change lW _ _ ≤ _ at b
  --> a : lO (pms 0 i) (pms 0 (i + 1)) ≤ ∑ j ∈ range (wn - 1), wc (j + 1) * Real.exp (-|wa (j + 1)| * r ^ 2)
  --> b : lW (pms 0 i) (pms 0 (i + 1)) ≤ 0 / r ^ 2 + 1 / r + ∑ j ∈ range 12, -kco j * Real.exp (-kex j * r ^ 2)
  simp only [neg_mul (kco _), sum_neg_distrib, zero_div, zero_add] at b
  --> b : lW (pms 0 i) (pms 0 (i + 1)) ≤ 1 / r + -∑ x ∈ range 12, kco x * Real.exp (-kex x * r ^ 2)
  rw [← Nat.sub_add_cancel w1, sum_range_succ', w0, Kf]; simp only [abs_zero, neg_zero, zero_mul, Real.exp_zero, mul_one]
  --> ⊢ 0 < ∑ k ∈ range (wn - Nat.succ 0), wc (k + 1) * Real.exp (-|wa (k + 1)| * r ^ 2) + wc 0 ∧ 1 ≤ (∑ k ∈ range (wn - Nat.succ 0), wc (k + 1) * Real.exp (-|wa (k + 1)| * r ^ 2) + wc 0) * (1 / r - ∑ j ∈ range 12, kco j * Real.exp (-kex j * r ^ 2) + k0)
  have q := (sub_pos.1 h.2)
  --> q : 1 < (lO (pms 0 i) (pms 0 (i + 1)) + wc 0) * (lW (pms 0 i) (pms 0 (i + 1)) + k0)
  exact ⟨by linarith [h.1], q.le.trans (mul_le_mul (by linarith) (by linarith) (pos_of_mul_pos_right (one_pos.trans q) h.1.le).le (by linarith [h.1]))⟩
def Pk (k : ℕ) (x : Space) := ∑ a ∈ range gN, CH k a * gw a * Ga (gex a) (gP a) x
@[fun_prop] theorem Gx_t (a c) : Tempered (Ga (gex a) c) := (Tempered.id.sub (.const _)).gaussian (gex_p a).le
@[fun_prop] theorem Pk_t (k) : Tempered (Pk k) := Tempered.sum _ fun _ _ => (Tempered.const _).mul (Gx_t _ _)
theorem Pk_b (k x) : |Pk k x| ≤ ∑ a ∈ range gN, |CH k a * gw a| := by
  refine (abs_sum_le_sum_abs _ _).trans (sum_le_sum fun a _ => ?_)
  --> a : ℕ;  x✝ : a ∈ range gN  ⊢ |CH k a * gw a * Ga (gex a) (gP a) x| ≤ |CH k a * gw a|
  have := gex_p a
  --> this : 0 < gex a
  rw [abs_mul, Ga, Real.abs_exp]; /-> ⊢ |CH k a * gw a| * Real.exp (-gex a * ‖x - vec (gP a)‖ ^ 2) ≤ |CH k a * gw a| -/ exact mul_le_of_le_one_right (abs_nonneg _) (Real.exp_le_one_iff.2 (by rw [neg_mul, neg_nonpos]; /-> ⊢ 0 ≤ gex a * ‖x - vec (gP a)‖ ^ 2 -/ positivity))
theorem radl (B : Box.Facts) (H : Ons.Facts) : ∀ᵐ v : Space, ∑ A ∈ range 5, cst A + kap * VV v ≤ ∑ A ∈ range 5, posi (hy A) / 8 * (1 / ‖v - vec (nX A)‖ ^ 2) + (Pk (cnt 3 0) v - Vn v) := by
  filter_upwards [ae_all_iff.2 fun A => Measure.ae_ne volume (vec (nX A))] with v p
  --> v : Space;  p : ∀ (i : ℕ), v ≠ vec (nX i)
  obtain ⟨g, -, -, -, ⟨n, h⟩, -⟩ := H
  --> g : ∀ a < gN, gj a < 12 ∧ (gA a < 5 ∨ CH (cnt 3 0) a = 0) ∧ ∀ k < cnt 3 0, a < gn ∨ CH k a = 0
  --> n : 0 < pN 1
  --> h : ∀ A < 5, ∀ i < pN 1, cst A ≤ pR A (pms 1 i) (pms 1 (i + 1)) 0 + ∑ k ∈ range 2, min 0 (pR A (pms 1 i) (pms 1 (i + 1)) (k + 1))
  have k (A) (a : A ∈ range 5) : cst A ≤ posi (hy A) / 8 * (1 / ‖v - vec (nX A)‖ ^ 2) - nZ A * (1 / ‖v - vec (nX A)‖) + (∑ a ∈ range gN, if gA a = A then CH (cnt 3 0) a * gw a * Ga (gex a) (nX A) v else 0) + ∑ g ∈ range vn, if vA g = A then -kap * vc g * Ga (posi (va g)) (nX A) v else 0 := by
    have p := norm_sub_pos_iff.2 (p A)
    --> p : 0 < ‖v - vec (nX A)‖
    obtain ⟨i, l, c⟩ := pms_c n p
    --> i : ℕ;  l : i < pN 1
    --> c : 0 ≤ pms 1 i ∧ pms 1 i ≤ ‖v - vec (nX A)‖ ∧ (pms 1 (i + 1) = 0 ∨ ‖v - vec (nX A)‖ ≤ pms 1 (i + 1))
    have b := mn_one (n := 2) (((minorant_poles (posi (hy A) / 8) (-nZ A) (.inl (by linarith [posi_pos (hy A)]))).add (Minorant.sum (J := gN) fun a _ => min_if (gA a = A) (minorant_gaussian (CH (cnt 3 0) a * gw a) (gex_p a).le))).add (Minorant.sum (J := vn) fun g _ => min_if (vA g = A) (minorant_gaussian (-kap * vc g) (posi_pos (va g)).le))) p c
    refine (h A (mem_range.1 a) i l).trans (le_of_le_of_eq b ?_)
    --> ⊢ ((posi (hy A) / 8 / ‖v - vec (nX A)‖ ^ 2 + -nZ A / ‖v - vec (nX A)‖ + ∑ j ∈ range gN, if gA j = A then CH (cnt 3 0) j * gw j * Real.exp (-gex j * ‖v - vec (nX A)‖ ^ 2) else 0) + ∑ j ∈ range vn, if vA j = A then -kap * vc j * Real.exp (-posi (va j) * ‖v - vec (nX A)‖ ^ 2) else 0) = …
    simp only [Ga]; congr 2; /-> ⊢ posi (hy A) / 8 / ‖v - vec (nX A)‖ ^ 2 + -nZ A / ‖v - vec (nX A)‖ = posi (hy A) / 8 * (1 / ‖v - vec (nX A)‖ ^ 2) - nZ A * (1 / ‖v - vec (nX A)‖) -/ ring
  have := sum_le_sum k
  --> this : ∑ i ∈ range 5, cst i ≤ ∑ i ∈ range 5, ((posi (hy i) / 8 * (1 / ‖v - vec (nX i)‖ ^ 2) - nZ i * (1 / ‖v - vec (nX i)‖) + ∑ a ∈ range gN, if gA a = i then CH (cnt 3 0) a * gw a * Ga (gex a) (nX i) v else 0) + ∑ g ∈ range vn, if vA g = i then -kap * vc g * Ga (posi (va g)) (nX i) v else 0)
  have e : (∑ A ∈ range 5, ∑ a ∈ range gN, if gA a = A then CH (cnt 3 0) a * gw a * Ga (gex a) (nX A) v else 0) = Pk (cnt 3 0) v := by
    rw [sum_comm]; sc a l
    --> a : ℕ;  l : a < gN
    --> ⊢ (∑ x ∈ range 5, if gA a = x then CH (cnt 3 0) a * gw a * Ga (gex a) (nX x) v else 0) = CH (cnt 3 0) a * gw a * Ga (gex a) (gP a) v
    rcases (g a l).2.1 with h | h
    --> h : gA a < 5
    · unfold gP; /-> ⊢ … = CH (cnt 3 0) a * gw a * Ga (gex a) (fun k => if gA a < 5 then nX (gA a) k else gd a k) v -/ simp [h]
    --> h : CH (cnt 3 0) a = 0
    · simp [h]
  simp only [sum_add_distrib, sum_sub_distrib, e, atoms B.1.1, ← Vn_eq] at this
  --> this : ∑ i ∈ range 5, cst i ≤ ∑ x ∈ range 5, posi (hy x) / 8 * (1 / ‖v - vec (nX x)‖ ^ 2) - Vn v + Pk (cnt 3 0) v + ∑ j ∈ range vn, -kap * vc j * Ga (posi (va j)) (nX (vA j)) v
  simp only [mul_assoc (-kap), ← mul_sum] at this; unfold VV; /-> this : ∑ i ∈ range 5, cst i ≤ … + -kap * ∑ i ∈ range vn, vc i * Ga (posi (va i)) (nX (vA i)) v  ⊢ ∑ A ∈ range 5, cst A + kap * ∑ g ∈ range vn, vc g * Ga (posi (va g)) (nX (vA g)) v ≤ … -/ linarith
theorem onsg (H : Ons.Facts) (x : Config 15) : ∑ i, Pk (cnt 3 0) (x i) + (∑ k ∈ range (cnt 3 0), (∑ i, Pk k (x i) - gc k) ^ 2) / 2 - 7.5 * ∑ j ∈ range 12, kco j - 0.5 - gc (cnt 3 0) ≤ ∑ i, ∑ j ∈ Iio i, Kf ‖x i - x j‖ := by
  obtain ⟨t, t1, t2⟩ : ∃ t : ℕ → ℝ, t (cnt 3 0) = 1 ∧ ∀ k < cnt 3 0, t k = ∑ i, Pk k (x i) - gc k := ⟨fun k => if k < cnt 3 0 then ∑ i, Pk k (x i) - gc k else 1, by simp, fun k h => if_pos h⟩
  obtain ⟨q, eq⟩ : ∃ q : ℕ → ℝ, ∀ a, ∑ k ∈ range (cnt 3 0 + 1), CH k a * t k = q a := ⟨_, fun _ => rfl⟩
  let K (j) (u v : Space × ℝ) := posi (kw j) * (Real.exp (-‖u.1 - v.1‖ ^ 2 / (posi u.2 + posi v.2)) / √(posi u.2 + posi v.2) ^ 3)
  have pk (j) : PosKernel (K j) := (posKernel_cloud_overlap (Prod.fst : Space × ℝ → _) (s := fun u => posi u.2) fun _ => posi_pos _).const_mul (posi_pos _).le
  have o := sum_le_sum fun j (_ : j ∈ range 12) => (pk j).onsager (fun i => (x i, ks j)) (range gN) (fun a => if gj a = j then q a else 0) fun a => (vec (gP a), gs a)
  --> o : ∑ i ∈ range 12, (∑ i_1, (∑ a ∈ range gN, (if gj a = i then q a else 0) * K i (x i_1, ks i) (vec (gP a), gs a) - K i (x i_1, ks i) (x i_1, ks i) / 2) - (∑ a ∈ range gN, ∑ b ∈ range gN, (if gj a = i then q a else 0) * K i (vec (gP a), gs a) (vec (gP b), gs b) * if gj b = i then q b else 0) / 2) ≤ ∑ i ∈ range 12, ∑ i_1, ∑ j < i_1, K i (x i_1, ks i) (x j, ks i)
  have J (a) (h : a < gN) := (H.1 a h).1
  --> J : ∀ a < gN, gj a < 12
  have e1 (u v) : ∑ j ∈ range 12, K j (u, ks j) (v, ks j) = Kf ‖u - v‖ := by sc j h; simp only [K, kco, kex]; /-> j : ℕ;  h : j < 12  ⊢ posi (kw j) * (Real.exp (-‖u - v‖ ^ 2 / (posi (ks j) + posi (ks j))) / √(posi (ks j) + posi (ks j)) ^ 3) = posi (kw j) / √(posi (ks j) + posi (ks j)) ^ 3 * Real.exp (-(1 / (posi (ks j) + posi (ks j))) * ‖u - v‖ ^ 2) -/ ring_nf
  have e2 (u) : ∑ j ∈ range 12, ∑ a ∈ range gN, (if gj a = j then q a else 0) * K j (u, ks j) (vec (gP a), gs a) = ∑ k ∈ range (cnt 3 0 + 1), t k * Pk k u := by
    have T (f : ℕ → ℕ → ℝ) : ∑ A ∈ range 12, ∑ j ∈ range gN, (if gj j = A then f j A else 0) = ∑ j ∈ range gN, f j (gj j) := by
      rw [sum_comm]; sc j k; /-> j : ℕ;  k : j < gN  ⊢ (∑ x ∈ range 12, if gj j = x then f j x else 0) = f j (gj j) -/ simp [J j k]
    simp only [ite_mul, zero_mul, T]; simp only [← eq, Pk, sum_mul, mul_sum]; rw [sum_comm]; sc k h; sc a h
    --> k : ℕ;  h✝ : k < cnt 3 0 + 1;  a : ℕ;  h : a < gN
    --> ⊢ CH k a * t k * K (gj a) (u, ks (gj a)) (vec (gP a), gs a) = t k * (CH k a * gw a * Ga (gex a) (gP a) u)
    simp only [K, gw, Ga, gex]; /-> ⊢ CH k a * t k * (posi (kw (gj a)) * (Real.exp (-‖u - vec (gP a)‖ ^ 2 / (posi (ks (gj a)) + posi (gs a))) / √(posi (ks (gj a)) + posi (gs a)) ^ 3)) = t k * (CH k a * (posi (kw (gj a)) / √(posi (ks (gj a)) + posi (gs a)) ^ 3) * Real.exp (-(1 / (posi (ks (gj a)) + posi (gs a))) * ‖u - vec (gP a)‖ ^ 2)) -/ ring_nf
  have e3 : ∑ j ∈ range 12, ∑ a ∈ range gN, ∑ b ∈ range gN, (if gj a = j then q a else 0) * K j (vec (gP a), gs a) (vec (gP b), gs b) * (if gj b = j then q b else 0) = ∑ a ∈ range gN, q a * ∑ l ∈ range (cnt 3 0 + 1), gL l a * t l := by
    rw [sum_comm]; sc a h
    --> a : ℕ;  h : a < gN
    --> ⊢ (∑ x ∈ range 12, ∑ b ∈ range gN, (if gj a = x then q a else 0) * K x (vec (gP a), gs a) (vec (gP b), gs b) * if gj b = x then q b else 0) = …
    rw [sum_eq_single_of_mem (gj a) (mem_range.2 (J a h)) (fun j _ n => by simp [n.symm])]
    --> ⊢ (∑ b ∈ range gN, (if gj a = gj a then q a else 0) * K (gj a) (vec (gP a), gs a) (vec (gP b), gs b) * if gj b = gj a then q b else 0) = …
    simp only [gL, sum_mul]; rw [sum_comm, mul_sum]; sc b h
    --> b : ℕ;  h : b < gN
    --> ⊢ ((if True then q a else 0) * … * if gj b = gj a then q b else 0) = q a * ∑ x ∈ range (cnt 3 0 + 1), CH x b * gK a b * t x
    simp only [mul_right_comm (CH _ _), ← sum_mul, eq, if_true]
    --> ⊢ (q a * K (gj a) (vec (gP a), gs a) (vec (gP b), gs b) * if gj b = gj a then q b else 0) = q a * (q b * gK a b)
    have : ‖vec (gP a) - vec (gP b)‖ ^ 2 = ∑ k ∈ range 3, (gP a k - gP b k) ^ 2 := by rw [nsq]; /-> ⊢ (vec (gP a) - vec (gP b)).ofLp 0 ^ 2 + (vec (gP a) - vec (gP b)).ofLp 1 ^ 2 + (vec (gP a) - vec (gP b)).ofLp 2 ^ 2 = … -/ simp [sum_range_succ]
    simp only [K, gK, this]; /-> ⊢ (q a * (posi (kw (gj a)) * (Real.exp ((-∑ k ∈ range 3, (gP a k - gP b k) ^ 2) / (posi (gs a) + posi (gs b))) / √(posi (gs a) + posi (gs b)) ^ 3)) * if gj b = gj a then q b else 0) = q a * (q b * if gj b = gj a then posi (kw (gj a)) * (Real.exp ((-∑ k ∈ range 3, (gP a k - gP b k) ^ 2) / (posi (gs a) + posi (gs b))) / √(posi (gs a) + posi (gs b)) ^ 3) else 0) -/ split_ifs <;> ring
  have p : 0 ≤ quad _ _ t := H.2.1 t
  --> p : 0 ≤ quad (cnt 3 0 + 1) (fun k l => (if k = l then 1.0 else 0.0) + 2 * (sel k (cnt 3 0) * gc l) - ∑ a ∈ range gN, CH k a * gL l a) t
  simp only [show (1.0:ℝ) = 1 by norm_num, show (0.0:ℝ) = 0 by norm_num, quad_sub, quad_add, quad_mul, quad_sum, quad_outer, quad_diagonal, eq] at p
  --> p : 0 ≤ ∑ i ∈ range (cnt 3 0 + 1), 1 * t i ^ 2 + 2 * ((∑ i ∈ range (cnt 3 0 + 1), sel i (cnt 3 0) * t i) * ∑ i ∈ range (cnt 3 0 + 1), gc i * t i) - ∑ x ∈ range gN, q x * ∑ i ∈ range (cnt 3 0 + 1), gL i x * t i
  rw [← e3] at p
  --> p : 0 ≤ … - ∑ j ∈ range 12, ∑ a ∈ range gN, ∑ b ∈ range gN, (if gj a = j then q a else 0) * K j (vec (gP a), gs a) (vec (gP b), gs b) * if gj b = j then q b else 0
  simp only [sum_sub_distrib, ← sum_div, sum_comm (s := range 12) (t := (univ : Finset (Fin 15))), sum_comm (s := range 12) (t := Iio (_ : Fin 15)), e1, e2] at o
  --> o : ∑ x_1, ∑ k ∈ range (cnt 3 0 + 1), t k * Pk k (x x_1) - (∑ x_1, Kf ‖x x_1 - x x_1‖) / 2 - (∑ i ∈ range 12, ∑ a ∈ range gN, …) / 2 ≤ ∑ x_1, ∑ x_2 < x_1, Kf ‖x x_1 - x x_2‖
  rw [sum_comm] at o
  --> o : ∑ y ∈ range (cnt 3 0 + 1), ∑ x_1, t y * Pk y (x x_1) - (∑ x_1, Kf ‖x x_1 - x x_1‖) / 2 - … ≤ …
  have s1 : ∑ k ∈ range (cnt 3 0 + 1), sel k (cnt 3 0) * t k = 1 := by simp [sel_eq, t1]
  have s2 : ∑ i, Kf ‖x i - x i‖ = 15 * ∑ j ∈ range 12, kco j := by simp [Kf]
  rw [s1] at p; rw [s2] at o
  --> p : 0 ≤ … + 2 * (1 * …) - …;  o : … - (15 * ∑ j ∈ range 12, kco j) / 2 - … ≤ …
  simp only [sum_range_succ _ (cnt 3 0), t1, one_mul, mul_one, ← mul_sum, ← sq] at o p
  --> o : ∑ x_1 ∈ range (cnt 3 0), t x_1 * ∑ i, Pk x_1 (x i) + ∑ i, Pk (cnt 3 0) (x i) - (15 * ∑ j ∈ range 12, kco j) / 2 - … ≤ …
  --> p : 0 ≤ ∑ x ∈ range (cnt 3 0), t x ^ 2 + 1 ^ 2 + 2 * (∑ i ∈ range (cnt 3 0), gc i * t i + gc (cnt 3 0)) - …
  have s3 : ∑ k ∈ range (cnt 3 0), t k * ∑ i, Pk k (x i) = ∑ k ∈ range (cnt 3 0), t k ^ 2 + ∑ k ∈ range (cnt 3 0), gc k * t k := by rw [← sum_add_distrib]; sc k h; rw [t2 k h]; /-> k : ℕ;  h : k < cnt 3 0  ⊢ (∑ i, Pk k (x i) - gc k) * ∑ i, Pk k (x i) = (∑ i, Pk k (x i) - gc k) ^ 2 + gc k * (∑ i, Pk k (x i) - gc k) -/ ring
  have s4 : ∑ k ∈ range (cnt 3 0), (∑ i, Pk k (x i) - gc k) ^ 2 = ∑ k ∈ range (cnt 3 0), t k ^ 2 := by sc k h; /-> k : ℕ;  h : k < cnt 3 0  ⊢ (∑ i, Pk k (x i) - gc k) ^ 2 = t k ^ 2 -/ rw [t2 k h]
  linarith
end
end

-- Module Sos
section
noncomputable section
open QM Finset Fock
def S2 (m : ℕ) (f : ℕ → ℕ → ℝ) := ∑ p ∈ range m, ∑ q ∈ range m, f p q
def S4 (m : ℕ) (f : ℕ → ℕ → ℕ → ℕ → ℝ) := ∑ p ∈ range m, ∑ q ∈ range m, ∑ r ∈ range m, ∑ s ∈ range m, f p q r s
theorem S2c {m f g} (h : ∀ p < m, ∀ q < m, f p q = g p q) : S2 m f = S2 m g :=
  sum_congr rfl fun p a => sum_congr rfl fun q b => h p (mem_range.1 a) q (mem_range.1 b)
theorem S4c {m f g} (h : ∀ p < m, ∀ q < m, ∀ r < m, ∀ s < m, f p q r s = g p q r s) : S4 m f = S4 m g :=
  S2c fun p a q b => S2c (h p a q b)
theorem S4a (m f) : S4 m f = S4 m fun p q r s => f q p r s := sum_comm
theorem S4b (m f) : S4 m f = S4 m fun p q r s => f p r q s := sum_congr rfl fun _ _ => sum_comm
theorem S4d (m f) : S4 m f = S4 m fun p q r s => f p q s r := S2c fun _ _ _ _ => sum_comm
theorem S4add (m) (f g : ℕ → ℕ → ℕ → ℕ → ℝ) : S4 m (fun p q r s => f p q r s + g p q r s) = S4 m f + S4 m g := by simp only [S4, sum_add_distrib]
theorem S4sub (m) (f g : ℕ → ℕ → ℕ → ℕ → ℝ) : S4 m (fun p q r s => f p q r s - g p q r s) = S4 m f - S4 m g := by simp only [S4, sum_sub_distrib]
theorem S4mul (m c) (f : ℕ → ℕ → ℕ → ℕ → ℝ) : S4 m (fun p q r s => c * f p q r s) = c * S4 m f := by simp only [S4, mul_sum]
theorem S4sum (m n) (f : ℕ → ℕ → ℕ → ℕ → ℕ → ℝ) : S4 m (fun p q r s => ∑ k ∈ range n, f k p q r s) = ∑ k ∈ range n, S4 m (f k) := by
  induction n with
  | zero => simp [S4]
  | succ n ih => simp only [sum_range_succ, S4add, ih]
def dl (p q : ℕ) : ℝ := if p = q then 1 else 0
theorem dlc (p q) : dl p q = dl q p := by simp only [dl, eq_comm]
theorem S4dl (m) (Y : ℕ → ℕ → ℕ → ℕ → ℝ) (g : ℕ → ℕ → ℝ) : S4 m (fun p q r s => Y p q r s * (dl q s * g p r)) = S2 m fun p r => (∑ q ∈ range m, Y p q r q) * g p r := by
  rw [S4b]; refine S2c fun p _ r _ => ?_
  rw [sum_mul]; refine sum_congr rfl fun q h => ?_
  simp [dl, mem_range.1 h]
def lc2 (m : ℕ) (y : ℕ → ℕ → ℝ) (v : ℕ → ℕ → Fock) : Fock := ∑ p ∈ range m, ∑ q ∈ range m, y p q • v p q
theorem lc2_i (m y v w) : inner ℝ w (lc2 m y v) = S2 m fun p q => y p q * inner ℝ w (v p q) := by simp only [lc2, S2, inner_sum, real_inner_smul_right]
theorem lc2_s (m y v) : inner ℝ (lc2 m y v) (lc2 m y v) = S4 m fun p q r s => y p q * y r s * inner ℝ (v p q) (v r s) := by
  rw [lc2_i]; refine S2c fun p _ q _ => ?_
  --> p : ℕ;  x✝¹ : p < m;  q : ℕ;  x✝ : q < m
  --> ⊢ y p q * inner ℝ (lc2 m y v) (v p q) = ∑ r ∈ range m, ∑ s ∈ range m, (fun p q r s => …) p q r s
  rw [real_inner_comm, lc2_i]; /-> ⊢ (y p q * S2 m fun p_1 q_1 => y p_1 q_1 * inner ℝ (v p q) (v p_1 q_1)) = … -/ simp only [S2, mul_sum, mul_assoc]
def IsG (m n : ℕ) (y : ℕ → ℕ → ℕ → ℝ) (Y : ℕ → ℕ → ℕ → ℕ → ℝ) := ∀ p < m, ∀ q < m, ∀ r < m, ∀ s < m, Y p q r s = ∑ k ∈ range n, y p q k * y r s k
theorem IsG.bd {m n y Y} (h : IsG m n y Y) (v : ℕ → ℕ → Fock) (w : ℕ → Fock) :
    0 ≤ S4 m (fun p q r s => Y p q r s * inner ℝ (v p q) (v r s)) + ∑ k ∈ range n, (inner ℝ (w k) (w k) + 2 * S2 m fun p q => y p q k * inner ℝ (w k) (v p q)) := by
  rw [S4c (g := fun p q r s => ∑ k ∈ range n, y p q k * y r s k * inner ℝ (v p q) (v r s)) fun p a q b r c s d => by rw [h p a q b r c s d, sum_mul], S4sum, ← sum_add_distrib]
  --> ⊢ 0 ≤ ∑ x ∈ range n, ((S4 m fun p q r s => y p q x * y r s x * inner ℝ (v p q) (v r s)) + (inner ℝ (w x) (w x) + 2 * S2 m fun p q => y p q x * inner ℝ (w x) (v p q)))
  refine sum_nonneg fun k _ => ?_
  --> k : ℕ;  x✝ : k ∈ range n
  --> ⊢ 0 ≤ (S4 m fun p q r s => y p q k * y r s k * inner ℝ (v p q) (v r s)) + (inner ℝ (w k) (w k) + 2 * S2 m fun p q => y p q k * inner ℝ (w k) (v p q))
  have := real_inner_self_nonneg (x := w k + lc2 m (y · · k) v)
  --> this : 0 ≤ inner ℝ (w k + lc2 m (fun x1 x2 => y x1 x2 k) v) (w k + lc2 m (fun x1 x2 => y x1 x2 k) v)
  rw [real_inner_add_add_self, lc2_s, lc2_i] at this; /-> this : 0 ≤ (inner ℝ (w k) (w k) + 2 * S2 m fun p q => y p q k * inner ℝ (w k) (v p q)) + S4 m fun p q r s => y p q k * y r s k * inner ℝ (v p q) (v r s) -/ linarith
theorem IsG.nn {m n y Y} (h : IsG m n y Y) (v : ℕ → ℕ → Fock) : 0 ≤ S4 m (fun p q r s => Y p q r s * inner ℝ (v p q) (v r s)) := by
  simpa [S2] using h.bd v fun _ => 0
def Gm (Φ : Fock) (f g : Space → ℝ) := ∑ s ∈ range 2, inner ℝ (destroy s f Φ) (destroy s g Φ)
def Dm (Φ : Fock) (f g h k : Space → ℝ) := ∑ s ∈ range 2, ∑ t ∈ range 2, inner ℝ (destroy t g (destroy s f Φ)) (destroy t k (destroy s h Φ))
def Ex (Φ : Fock) (f g : Space → ℝ) := create 0 g (destroy 0 f Φ) + create 1 g (destroy 1 f Φ)
theorem icr (s f) (a b : Fock) : inner ℝ a (create s f b) = inner ℝ (destroy s f a) b := by rw [real_inner_comm, inner_create, real_inner_comm]
theorem icc {f g : Space → ℝ} (a : Rapid f) (b : Rapid g) (s t) (u v : Fock) : inner ℝ (create s f u) (create t g v) = (if s = t then ∫ x, f x * g x else 0) * inner ℝ u v - inner ℝ (destroy t g u) (destroy s f v) := by
  rw [inner_create, destroy_create _ _ _ a b, inner_sub_right, real_inner_smul_right, icr]
section
variable (Φ : Fock) {φ : ℕ → Space → ℝ} (R : ∀ p, Rapid (φ p)) {m n : ℕ} (O : ∀ p < m, ∀ q < m, ∫ x, φ p x * φ q x = dl p q) {y : ℕ → ℕ → ℕ → ℝ} {Y : ℕ → ℕ → ℕ → ℕ → ℝ}
def E1 (m) (φ : ℕ → Space → ℝ) (x : ℕ → ℕ → ℝ) := S2 m fun p q => x p q * Gm Φ (φ p) (φ q)
def E2 (m) (φ : ℕ → Space → ℝ) (x : ℕ → ℕ → ℕ → ℕ → ℝ) := S4 m fun p q r s => x p q r s * Dm Φ (φ p) (φ q) (φ r) (φ s)
include R O
theorem sosS (Y : ℕ → ℕ → ℕ → ℕ → ℝ) : S4 m (fun p q r s => Y p q r s * inner ℝ (Ex Φ (φ p) (φ q)) (Ex Φ (φ r) (φ s))) =
    E1 Φ m φ (fun p r => ∑ q ∈ range m, Y p q r q) + E2 Φ m φ fun p q r s => Y p r s q := by
  rw [E1, ← S4dl, E2]; conv_rhs => arg 2; rw [S4b, S4d]
  --> ⊢ … = (S4 m fun p q r s => Y p q r s * (dl q s * Gm Φ (φ p) (φ r))) + S4 m fun p q r s => Y p q r s * Dm Φ (φ p) (φ s) (φ q) (φ r)
  rw [← S4add]; refine S4c fun p a q b r c s d => ?_
  --> p : ℕ;  a : p < m;  q : ℕ;  b : q < m;  r : ℕ;  c : r < m;  s : ℕ;  d : s < m
  --> ⊢ Y p q r s * inner ℝ (Ex Φ (φ p) (φ q)) (Ex Φ (φ r) (φ s)) = Y p q r s * (dl q s * Gm Φ (φ p) (φ r)) + Y p q r s * Dm Φ (φ p) (φ s) (φ q) (φ r)
  simp only [Ex, inner_add_left, inner_add_right, icc (R _) (R _), O q b s d, Gm, Dm, sum_range_succ, sum_range_zero, destroy_destroy (f := φ q) (g := φ r), inner_neg_right, if_true, zero_ne_one, one_ne_zero, if_false]; ring
theorem sosT (h : IsG m n y Y) : 0 ≤ 3 * E1 Φ m φ (fun p r => ∑ q ∈ range m, Y p q r q) - E2 Φ m φ (fun p q r s => Y p r s q) - 2 * E2 Φ m φ fun p q r s => Y p s r q := by
  have a := h.nn fun p q => create 0 (φ q) (destroy 0 (φ p) Φ) - create 1 (φ q) (destroy 1 (φ p) Φ)
  --> a : 0 ≤ S4 m fun p q r s => Y p q r s * inner ℝ ((create 0 (φ q)) ((destroy 0 (φ p)) Φ) - (create 1 (φ q)) ((destroy 1 (φ p)) Φ)) ((create 0 (φ s)) ((destroy 0 (φ r)) Φ) - (create 1 (φ s)) ((destroy 1 (φ r)) Φ))
  have b (s t) := h.nn fun p q => create s (φ q) (destroy t (φ p) Φ)
  --> b : ∀ (s t : ℕ), 0 ≤ S4 m fun p q r s_1 => Y p q r s_1 * inner ℝ ((create s (φ q)) ((destroy t (φ p)) Φ)) ((create s (φ s_1)) ((destroy t (φ r)) Φ))
  refine (add_nonneg a (mul_nonneg zero_le_two (add_nonneg (b 0 1) (b 1 0)))).trans_eq ?_
  rw [E1, ← S4dl, E2, E2]
  conv_rhs => arg 1; arg 2; rw [S4b, S4d]
  conv_rhs => arg 2; rw [S4b, S4d, S4b]
  simp only [← S4add, ← S4mul, ← S4sub]; refine S4c fun p a q b r c s d => ?_
  --> p : ℕ;  a : p < m;  q : ℕ;  b : q < m;  r : ℕ;  c : r < m;  s : ℕ;  d : s < m  ⊢ (long)
  simp only [inner_sub_left, inner_sub_right, icc (R _) (R _), O q b s d, Gm, Dm, sum_range_succ, sum_range_zero, destroy_destroy (f := φ q) (g := φ r), inner_neg_right, if_true, zero_ne_one, one_ne_zero, if_false]; ring
theorem sosQ (N : inner ℝ Φ Φ = 1) (h : IsG m n y Y) : 0 ≤ S2 m (fun p q => 4 * Y p q p q - 2 * Y p q q p) +
    E1 Φ m φ (fun p r => ∑ q ∈ range m, (Y p q q r + Y q p r q - 2 * Y p q r q - 2 * Y q p q r)) + E2 Φ m φ Y := by
  have b (s t) := h.nn fun p q => create t (φ q) (create s (φ p) Φ)
  --> b : ∀ (s t : ℕ), 0 ≤ S4 m fun p q r s_1 => Y p q r s_1 * inner ℝ ((create t (φ q)) ((create s (φ p)) Φ)) ((create t (φ s_1)) ((create s (φ r)) Φ))
  refine (add_nonneg (add_nonneg (b 0 0) (b 1 1)) (add_nonneg (b 0 1) (b 1 0))).trans_eq ?_
  have e0 : S2 m (fun p q => 4 * Y p q p q - 2 * Y p q q p) = S4 m fun p q r s => dl p r * (dl q s * (4 * Y p q r s)) - dl q r * (dl p s * (2 * Y p q r s)) :=
    S2c fun p a q b => by simp [dl, a, b]
  have e1 : E1 Φ m φ (fun p r => ∑ q ∈ range m, (Y p q q r + Y q p r q - 2 * Y p q r q - 2 * Y q p q r)) = S4 m fun p q r s =>
      Y p q r s * (dl q r * Gm Φ (φ p) (φ s)) + Y p q r s * (dl p s * Gm Φ (φ q) (φ r)) - 2 * Y p q r s * (dl q s * Gm Φ (φ p) (φ r)) - 2 * Y p q r s * (dl p r * Gm Φ (φ q) (φ s)) := by
    rw [E1, ← S4dl m fun p q r s => Y p q s r + Y q p r s - 2 * Y p q r s - 2 * Y q p s r]
    --> ⊢ (S4 m fun p q r s => (Y p q s r + Y q p r s - 2 * Y p q r s - 2 * Y q p s r) * (dl q s * Gm Φ (φ p) (φ r))) = …
    simp only [add_mul, sub_mul, S4add, S4sub]
    refine congrArg₂ _ (congrArg₂ _ (congrArg₂ _ (S4d _ _) (S4a _ _)) rfl) ((S4a _ _).trans (S4d _ _))
  rw [e0, e1, E2]; simp only [← S4add]; refine S4c fun p a q b r c s d => ?_
  --> p : ℕ;  a : p < m;  q : ℕ;  b : q < m;  r : ℕ;  c : r < m;  s : ℕ;  d : s < m  ⊢ (long)
  have g (f k) : Gm Φ f k = Gm Φ k f := sum_congr rfl fun _ _ => real_inner_comm _ _
  have D : Dm Φ (φ p) (φ q) (φ r) (φ s) = Dm Φ (φ r) (φ s) (φ p) (φ q) := S2c fun _ _ _ _ => real_inner_comm _ _
  rw [D, g (φ p), g (φ p), g (φ q), g (φ q)]
  simp only [icc (R _) (R _), destroy_create _ _ _ (R _) (R _), inner_sub_left, inner_sub_right, real_inner_smul_left, real_inner_smul_right]
  simp only [inner_create, icr, O q b s d, O p a r c, O q b r c, O s d p a, dlc s p, N, Gm, Dm, sum_range_succ, sum_range_zero, destroy_destroy (f := φ r) (g := φ s), destroy_destroy (f := φ p) (g := φ q), inner_neg_right, inner_neg_left, if_true, zero_ne_one, one_ne_zero, if_false]; ring
end
theorem sosF (Φ : Fock) {φ : ℕ → Space → ℝ} (R : ∀ p, Rapid (φ p)) (m) {f : Space → ℝ} {C} (M : Measurable f) (B : ∀ x, |f x| ≤ C) (c : ℝ) {g : ℕ → ℕ → ℝ} (A : ∀ p q, g q p = -g p q) :
    S2 m (fun p q => g p q * inner ℝ (number 0 f Φ + number 1 f Φ - c • Φ) (Ex Φ (φ p) (φ q))) = S2 m fun p q => g p q * Gm Φ (fun x => f x * φ q x) (φ p) := by
  let T (u v : Fock) := inner ℝ (number 0 f u) v + inner ℝ (number 1 f u) v - c * inner ℝ u v
  have t (u v) : T u v = T v u := by
    simp only [T]; rw [inner_number 0 u v M B, inner_number 1 u v M B]; /-> ⊢ inner ℝ u ((number 0 f) v) + inner ℝ u ((number 1 f) v) - c * inner ℝ u v = inner ℝ ((number 0 f) v) u + inner ℝ ((number 1 f) v) u - c * inner ℝ v u -/ simp only [real_inner_comm u]
  let K (p q) := ∑ s ∈ range 2, T (destroy s (φ q) Φ) (destroy s (φ p) Φ)
  have z : S2 m (fun p q => g p q * K p q) = - S2 m (fun p q => g p q * K p q) := by
    simp only [S2, ← sum_neg_distrib]; rw [sum_comm]; refine S2c fun p _ q _ => ?_
    --> p : ℕ;  x✝¹ : p < m;  q : ℕ;  x✝ : q < m  ⊢ g q p * K q p = -(g p q * K p q)
    rw [A p q, show K q p = K p q from sum_congr rfl fun _ _ => t _ _]; /-> ⊢ -g p q * K p q = -(g p q * K p q) -/ ring
  trans S2 m (fun p q => g p q * K p q) + S2 m fun p q => g p q * Gm Φ (fun x => f x * φ q x) (φ p)
  swap; /-> ⊢ ((S2 m fun p q => g p q * K p q) + …) = S2 m fun p q => g p q * Gm Φ (fun x => f x * φ q x) (φ p) -/ linarith
  --> ⊢ … = (S2 m fun p q => g p q * K p q) + …
  simp only [S2, ← sum_add_distrib]; refine S2c fun p _ q _ => ?_
  --> p : ℕ;  x✝¹ : p < m;  q : ℕ;  x✝ : q < m  ⊢ … = g p q * K p q + …
  simp only [K, T, Ex, Gm, sum_range_succ, sum_range_zero, number_destroy _ _ _ (R _) M B, inner_add_right, icr, map_add, map_sub, map_smul, inner_add_left, inner_sub_left, real_inner_smul_left, if_true, zero_ne_one, one_ne_zero, if_false, inner_zero_left]; ring
end
end

-- Module Two
def Two.Facts : Prop :=
  (∀ «A» : ℕ, «A» < (4 : ℕ) → (Numerics.psd ((Numerics.«fm» «A») * (Numerics.«fm» «A»)) fun «a» «b» : ℕ => (Numerics.«PS» «A» «a» «b»))) ∧
  (∀ «A» : ℕ, «A» < (4 : ℕ) → (∀ «k» : ℕ, «k» < (Numerics.«cnt» (4 : ℕ) «A») → ((Numerics.«rA» ((Numerics.«off» «A») + «k»)) = «A»))) ∧
  (((Numerics.«cnt» (3 : ℕ) (1 : ℕ)) = (0 : ℕ)) ∧ (((Numerics.«cnt» (3 : ℕ) (2 : ℕ)) = (0 : ℕ)) ∧ ((Numerics.«cnt» (3 : ℕ) (3 : ℕ)) = (0 : ℕ)))) ∧
  True
section
noncomputable section
open QM Finset Numerics Fock
theorem YY_g (t A) : IsG (fm A) (cnt t A) (row t A) (YY t A) := by
  intro p a q b r c s d
  --> p : ℕ;  a : p < fm A;  q : ℕ;  b : q < fm A;  r : ℕ;  c : r < fm A;  s : ℕ;  d : s < fm A
  --> ⊢ YY t A p q r s = ∑ k ∈ range (cnt t A), row t A p q k * row t A r s k
  unfold YY; split_ifs with h
  --> h : r ≤ p  ⊢ Yh t A p q r s = ∑ k ∈ range (cnt t A), row t A p q k * row t A r s k
  · rw [Yh, if_pos (by omega)]; sc k e; /-> k : ℕ;  e : k < cnt t A  ⊢ rwt t A p q k * rwt t A r s k = row t A p q k * row t A r s k -/ simp only [rwt, if_pos e]
  --> h : ¬r ≤ p  ⊢ Yh t A r s p q = ∑ k ∈ range (cnt t A), row t A p q k * row t A r s k
  · rw [Yh, if_pos (by omega)]; sc k e; simp only [rwt, if_pos e]; /-> k : ℕ;  e : k < cnt t A  ⊢ row t A r s k * row t A p q k = row t A p q k * row t A r s k -/ ring
theorem sum_mm (n m) (f : ℕ → ℕ → ℝ) : ∑ a ∈ range (n * m), f (a / m) (a % m) = ∑ p ∈ range n, ∑ q ∈ range m, f p q := by
  induction n with
  | zero => simp
  | succ n ih =>
    rw [Nat.succ_mul, sum_range_add, ih, sum_range_succ]; congr 1; sc q h
    rw [mul_comm, Nat.mul_add_div (by omega), Nat.mul_add_mod, Nat.div_eq_of_lt h, Nat.mod_eq_of_lt h]; rfl
theorem psd_in {n M} (h : psd n M) (v : ℕ → Fock) : 0 ≤ ∑ a ∈ range n, ∑ b ∈ range n, M a b * inner ℝ (v a) (v b) := …  -- left out, as it's proved elsewhere
theorem PP_nn (H : Two.Facts) (Φ) {A} (a : A < 4) : 0 ≤ E2 Φ (fm A) (ph A) (PP A) := by
  have k (s t) := psd_in (H.1 A a) fun a => destroy t (ph A (a % fm A)) (destroy s (ph A (a / fm A)) Φ)
  --> k : ∀ (s t : ℕ), 0 ≤ ∑ a ∈ range (fm A * fm A), ∑ b ∈ range (fm A * fm A), PS A a b * inner ℝ ((destroy t (ph A (a % fm A))) ((destroy s (ph A (a / fm A))) Φ)) ((destroy t (ph A (b % fm A))) ((destroy s (ph A (b / fm A))) Φ))
  have : 0 ≤ S4 (fm A) fun p q r s => (PP A p q r s + PP A q p s r) * Dm Φ (ph A p) (ph A q) (ph A r) (ph A s) := by
    rw [S4, ← sum_mm]; conv_rhs => arg 2; ext a; rw [← sum_mm]
    --> ⊢ 0 ≤ ∑ a ∈ range (fm A * fm A), ∑ a_1 ∈ range (fm A * fm A), (PP A (a / fm A) (a % fm A) (a_1 / fm A) (a_1 % fm A) + PP A (a % fm A) (a / fm A) (a_1 % fm A) (a_1 / fm A)) * Dm Φ (ph A (a / fm A)) (ph A (a % fm A)) (ph A (a_1 / fm A)) (ph A (a_1 % fm A))
    simp only [PS] at k
    --> k : ∀ (s t : ℕ), 0 ≤ ∑ a ∈ range (fm A * fm A), ∑ b ∈ range (fm A * fm A), (PP A (a / fm A) (a % fm A) (b / fm A) (b % fm A) + PP A (a % fm A) (a / fm A) (b % fm A) (b / fm A)) * …
    simp only [Dm, sum_range_succ _ 1, sum_range_one, mul_add, sum_add_distrib]; linarith [k 0 0, k 0 1, k 1 0, k 1 1]
  have d (f g h k) : Dm Φ f g h k = Dm Φ g f k h := by
    rw [Dm, sum_comm]; sc s a; sc t b; /-> s : ℕ;  a : s < 2;  t : ℕ;  b : t < 2  ⊢ inner ℝ ((destroy s g) ((destroy t f) Φ)) ((destroy s k) ((destroy t h) Φ)) = inner ℝ ((destroy t f) ((destroy s g) Φ)) ((destroy t h) ((destroy s k) Φ)) -/ rw [destroy_destroy (f := g), destroy_destroy (f := k), inner_neg_neg]
  have e : (S4 (fm A) fun p q r s => PP A q p s r * Dm Φ (ph A p) (ph A q) (ph A r) (ph A s)) = E2 Φ (fm A) (ph A) (PP A) := by
    rw [S4a, S4d]; /-> ⊢ (S4 (fm A) fun p q r s => PP A p q r s * Dm Φ (ph A q) (ph A p) (ph A s) (ph A r)) = E2 Φ (fm A) (ph A) (PP A) -/ exact S4c fun p _ q _ r _ s _ => by rw [d]
  simp only [add_mul, S4add] at this; unfold E2 at e ⊢; /-> e : … = S4 (fm A) fun p q r s => PP A p q r s * Dm Φ (ph A p) (ph A q) (ph A r) (ph A s);  this : 0 ≤ (S4 (fm A) fun p q r s => PP A p q r s * …) + S4 (fm A) fun p q r s => PP A q p s r * Dm Φ (ph A p) (ph A q) (ph A r) (ph A s)  ⊢ 0 ≤ S4 (fm A) fun p q r s => PP A p q r s * Dm Φ (ph A p) (ph A q) (ph A r) (ph A s) -/ linarith
theorem frag (B : Bas.Facts) (H : Two.Facts) (Φ : Fock) (N : inner ℝ Φ Φ = 1) {A} (a : A < 4) (w : ℕ → Fock) :
    0 ≤ E2 Φ (fm A) (ph A) (YY 4 A) + xc0 A + E1 Φ (fm A) (ph A) (xx A) + ∑ k ∈ range (cnt 3 A), (inner ℝ (w k) (w k) + 2 * S2 (fm A) fun p q => row 3 A p q k * inner ℝ (w k) (Ex Φ (ph A p) (ph A q))) := by
  have O : ∀ p < fm A, ∀ q < fm A, ∫ x, ph A p x * ph A q x = dl p q := ph_o B a
  have q := sosQ Φ (ph_r A) O N (YY_g 0 A)
  --> q : 0 ≤ ((S2 (fm A) fun p q => 4 * YY 0 A p q p q - 2 * YY 0 A p q q p) + E1 Φ (fm A) (ph A) fun p r => ∑ q ∈ range (fm A), (YY 0 A p q q r + YY 0 A q p r q - 2 * YY 0 A p q r q - 2 * YY 0 A q p q r)) + E2 Φ (fm A) (ph A) (YY 0 A)
  have t := sosT Φ (ph_r A) O (YY_g 1 A)
  --> t : 0 ≤ ((3 * E1 Φ (fm A) (ph A) fun p r => ∑ q ∈ range (fm A), YY 1 A p q r q) - E2 Φ (fm A) (ph A) fun p q r s => YY 1 A p r s q) - 2 * E2 Φ (fm A) (ph A) fun p q r s => YY 1 A p s r q
  have s := (YY_g 2 A).bd (fun p q => Ex Φ (ph A p) (ph A q)) fun k => rc A k • Φ
  --> s : 0 ≤ (S4 (fm A) fun p q r s => YY 2 A p q r s * inner ℝ (Ex Φ (ph A p) (ph A q)) (Ex Φ (ph A r) (ph A s))) + ∑ k ∈ range (cnt 2 A), (inner ℝ (rc A k • Φ) (rc A k • Φ) + 2 * S2 (fm A) fun p q => row 2 A p q k * inner ℝ (rc A k • Φ) (Ex Φ (ph A p) (ph A q)))
  have f := (YY_g 3 A).bd (fun p q => Ex Φ (ph A p) (ph A q)) w
  --> f : 0 ≤ (S4 (fm A) fun p q r s => YY 3 A p q r s * inner ℝ (Ex Φ (ph A p) (ph A q)) (Ex Φ (ph A r) (ph A s))) + ∑ k ∈ range (cnt 3 A), (inner ℝ (w k) (w k) + 2 * S2 (fm A) fun p q => row 3 A p q k * inner ℝ (w k) (Ex Φ (ph A p) (ph A q)))
  rw [sosS Φ (ph_r A) O] at s f
  --> s : 0 ≤ ((E1 Φ (fm A) (ph A) fun p r => ∑ q ∈ range (fm A), YY 2 A p q r q) + E2 Φ (fm A) (ph A) fun p q r s => YY 2 A p r s q) + …
  --> f : 0 ≤ ((E1 Φ (fm A) (ph A) fun p r => ∑ q ∈ range (fm A), YY 3 A p q r q) + E2 Φ (fm A) (ph A) fun p q r s => YY 3 A p r s q) + …
  have p := PP_nn H Φ a
  --> p : 0 ≤ E2 Φ (fm A) (ph A) (PP A)
  have g (f g) : inner ℝ Φ (Ex Φ f g) = Gm Φ f g := by
    simp only [Ex, Gm, inner_add_right, icr, sum_range_succ, sum_range_zero, zero_add]; /-> ⊢ inner ℝ ((destroy 0 g) Φ) ((destroy 0 f) Φ) + inner ℝ ((destroy 1 g) Φ) ((destroy 1 f) Φ) = inner ℝ ((destroy 0 f) Φ) ((destroy 0 g) Φ) + inner ℝ ((destroy 1 f) Φ) ((destroy 1 g) Φ) -/ congr 1 <;> exact real_inner_comm _ _
  have e : ∑ k ∈ range (cnt 2 A), (S2 (fm A) fun p q => row 2 A p q k * (rc A k * Gm Φ (ph A p) (ph A q))) = E1 Φ (fm A) (ph A) fun p q => ∑ k ∈ range (cnt 2 A), row 2 A p q k * rc A k := by
    simp only [E1, S2, sum_mul, mul_assoc]; rw [sum_comm]; sc p h; /-> p : ℕ;  h : p < fm A  ⊢ ∑ x ∈ range (cnt 2 A), ∑ x_1 ∈ range (fm A), row 2 A p x_1 x * (rc A x * Gm Φ (ph A p) (ph A x_1)) = ∑ x ∈ range (fm A), ∑ x_1 ∈ range (cnt 2 A), row 2 A p x x_1 * (rc A x_1 * Gm Φ (ph A p) (ph A x)) -/ exact sum_comm
  simp only [real_inner_smul_left, real_inner_smul_right, N, g, mul_one] at s
  --> s : 0 ≤ … + ∑ x ∈ range (cnt 2 A), (rc A x * rc A x + 2 * S2 (fm A) fun p q => row 2 A p q x * (rc A x * Gm Φ (ph A p) (ph A q)))
  rw [sum_add_distrib, ← mul_sum, e] at s
  --> s : 0 ≤ … + (∑ x ∈ range (cnt 2 A), rc A x * rc A x + 2 * E1 Φ (fm A) (ph A) fun p q => ∑ k ∈ range (cnt 2 A), row 2 A p q k * rc A k)
  have x1 (x y : ℕ → ℕ → ℝ) : E1 Φ (fm A) (ph A) (fun p q => x p q + y p q) = E1 Φ (fm A) (ph A) x + E1 Φ (fm A) (ph A) y := by simp only [E1, S2, add_mul, sum_add_distrib]
  have x2 (c) (y : ℕ → ℕ → ℝ) : E1 Φ (fm A) (ph A) (fun p q => c * y p q) = c * E1 Φ (fm A) (ph A) y := by simp only [E1, S2, mul_sum, mul_assoc]
  unfold xx xc0; simp only [x1, x2]; rw [S2] at q
  --> q : 0 ≤ (∑ p ∈ range (fm A), ∑ q ∈ range (fm A), (4 * YY 0 A p q p q - 2 * YY 0 A p q q p) + …) + E2 Φ (fm A) (ph A) (YY 0 A)
  --> ⊢ (long)
  simp only [E2, PP, add_mul, sub_mul, mul_assoc, S4add, S4sub, S4mul] at p
  unfold E2 at q t s f ⊢; linarith
theorem chi_row (H : Two.Facts) {A k} (a : A < 4) (b : k < cnt 4 A) {u : Config 2 → ℝ} (hu : Rapid u) :
    ∫ x, chi (off A + k) x * u x = S2 (fm A) fun p q => row 4 A p q k * ∫ x, pp A p q x * u x := by
  rw [chi_i _ hu, H.2.1 A a k b]; simp only [S2, row, if_true, add_mul, sum_add_distrib]
  --> ⊢ ∑ p ∈ range (fm A), ∑ q ∈ range (p + 1), L0 (off A + k) p q * sg (off A + k) (∫ (x : Config 2), pp A p q x * u x) (∫ (x : Config 2), pp A q p x * u x) = (∑ x ∈ range (fm A), ∑ x_1 ∈ range (fm A), trg (off A + k) x x_1 * ∫ (x_2 : Config 2), pp A x x_1 x_2 * u x_2) + ∑ x ∈ range (fm A), ∑ x_1 ∈ range (fm A), sg (off A + k) 0 1 * trg (off A + k) x_1 x * ∫ (x_2 : Config 2), pp A x x_1 x_2 * u x_2
  conv_rhs => arg 2; rw [sum_comm]
  --> ⊢ … = … + ∑ y ∈ range (fm A), ∑ x ∈ range (fm A), sg (off A + k) 0 1 * trg (off A + k) y x * ∫ (x_1 : Config 2), pp A x y x_1 * u x_1
  simp only [← sum_add_distrib]; sc p h
  --> p : ℕ;  h : p < fm A
  --> ⊢ … = ∑ x ∈ range (fm A), ((trg (off A + k) p x * ∫ (x_1 : Config 2), pp A p x x_1 * u x_1) + sg (off A + k) 0 1 * trg (off A + k) p x * ∫ (x_1 : Config 2), pp A x p x_1 * u x_1)
  rw [← sum_subset (range_mono (show p + 1 ≤ fm A from h)) (fun q _ n => by simp only [trg, if_neg (mt mem_range.2 n)]; /-> q : ℕ;  x✝ : q ∈ range (fm A);  n : q ∉ range (p + 1)  ⊢ (0 * ∫ (x : Config 2), pp A p q x * u x) + sg (off A + k) 0 1 * 0 * ∫ (x : Config 2), pp A q p x * u x = 0 -/ simp)]
  --> ⊢ … = ∑ x ∈ range (p + 1), …
  sc q l; rw [sg_eq, trg, if_pos l]; /-> q : ℕ;  l : q < p + 1  ⊢ L0 (off A + k) p q * (… + sg (off A + k) 0 1 * ∫ (x : Config 2), pp A q p x * u x) = (L0 (off A + k) p q * ∫ (x : Config 2), pp A p q x * u x) + sg (off A + k) 0 1 * L0 (off A + k) p q * ∫ (x : Config 2), pp A q p x * u x -/ ring
theorem baz2 (E : Eri.Facts) (H : Two.Facts) {W u : Config 2 → ℝ} (hW : Weight W) (h : ∀ᵐ x, 0 < om2 x ∧ 1 ≤ om2 x * W x) (hu : Trial u) :
    ∑ A ∈ range 4, S4 (fm A) (fun p q r s => YY 4 A p q r s * ((∫ x, pp A p q x * u x) * ∫ x, pp A r s x * u x)) ≤ ∫ x, W x * u x ^ 2 := by
  have hr := hu.rapid
  --> hr : Rapid u
  obtain ⟨c, ec⟩ : ∃ c : ℕ → ℝ, ∀ a, ∫ x, chi a x * u x = c a := ⟨_, fun _ => rfl⟩
  have o (n) : ∑ a ∈ range (off n), c a ^ 2 = ∑ A ∈ range n, ∑ k ∈ range (cnt 4 A), c (off A + k) ^ 2 := by
    induction n with
    --> ⊢ ∑ a ∈ range (off 0), c a ^ 2 = ∑ A ∈ range 0, ∑ k ∈ range (cnt 4 A), c (off A + k) ^ 2
    | zero => simp [off]
    --> ih : ∑ a ∈ range (off n), c a ^ 2 = ∑ A ∈ range n, ∑ k ∈ range (cnt 4 A), c (off A + k) ^ 2
    --> ⊢ ∑ a ∈ range (off (n + 1)), c a ^ 2 = ∑ A ∈ range (n + 1), ∑ k ∈ range (cnt 4 A), c (off A + k) ^ 2
    | succ n ih => rw [show off (n+1) = off n + cnt 4 n from sum_range_succ _ _, sum_range_add, ih, sum_range_succ]
  trans ∑ a ∈ range (off 4), c a ^ 2
  --> ⊢ … ≤ ∑ a ∈ range (off 4), c a ^ 2
  · apply le_of_eq; rw [o]; sc A a
    --> A : ℕ;  a : A < 4  ⊢ (S4 (fm A) …) = ∑ k ∈ range (cnt 4 A), c (off A + k) ^ 2
    trans ∑ k ∈ range (cnt 4 A), S4 (fm A) fun p q r s => (row 4 A p q k * ∫ x, pp A p q x * u x) * (row 4 A r s k * ∫ x, pp A r s x * u x)
    --> ⊢ … = ∑ k ∈ range (cnt 4 A), S4 (fm A) fun p q r s => (row 4 A p q k * ∫ (x : Config 2), pp A p q x * u x) * (row 4 A r s k * ∫ (x : Config 2), pp A r s x * u x)
    · rw [← S4sum]; refine S4c fun p a q b r c s d => ?_
      --> ec : ∀ (a : ℕ), ∫ (x : Config 2), chi a x * u x = c✝ a
      --> o : ∀ (n : ℕ), ∑ a ∈ range (off n), c✝ a ^ 2 = ∑ A ∈ range n, ∑ k ∈ range (cnt 4 A), c✝ (off A + k) ^ 2
      --> p : ℕ;  a : p < fm A;  q : ℕ;  b : q < fm A;  r : ℕ;  c : r < fm A;  s : ℕ;  d : s < fm A
      --> ⊢ … = ∑ k ∈ range (cnt 4 A), …
      rw [YY_g 4 A p a q b r c s d, sum_mul]; sc k h; /-> k : ℕ;  h : k < cnt 4 A  ⊢ row 4 A p q k * row 4 A r s k * … = … -/ ring
    --> ⊢ (∑ k ∈ range (cnt 4 A), S4 (fm A) fun p q r s => (row 4 A p q k * ∫ (x : Config 2), pp A p q x * u x) * (row 4 A r s k * ∫ (x : Config 2), pp A r s x * u x)) = …
    sc k b; rw [← ec, chi_row H a b hr, sq]; /-> k : ℕ;  b : k < cnt 4 A  ⊢ (S4 (fm A) …) = (S2 (fm A) fun p q => row 4 A p q k * ∫ (x : Config 2), pp A p q x * u x) * S2 (fm A) fun p q => row 4 A p q k * ∫ (x : Config 2), pp A p q x * u x -/ simp only [S4, S2, ← mul_sum, ← sum_mul]
  --> ⊢ ∑ a ∈ range (off 4), c a ^ 2 ≤ ∫ (x : Config 2), W x * u x ^ 2
  have g := gram_le E c
  --> g : ∫ (x : Config 2), (∑ a ∈ range (off 4), c a * chi a x) * ∑ a ∈ range (off 4), c a * (chi a x * om2 x) ≤ ∑ a ∈ range (off 4), c a ^ 2
  simp only [← mul_assoc (c _), ← sum_mul] at g
  --> g : ∫ (x : Config 2), … * ((∑ i ∈ range (off 4), c i * chi i x) * om2 x) ≤ ∑ a ∈ range (off 4), c a ^ 2
  have e : ∫ x, (∑ a ∈ range (off 4), c a * chi a x) * u x = ∑ a ∈ range (off 4), c a ^ 2 := by
    simp only [sum_mul, mul_assoc]; rw [integral_finsetSum _ (by intros; fun_prop)]; /-> ⊢ ∑ i ∈ range (off 4), ∫ (a : Config 2), c i * (chi i a * u a) = ∑ a ∈ range (off 4), c a ^ 2 -/ simp only [integral_const_mul, ec, sq]
  have k (f : Config 2 → ℝ) (hf : Rapid f) : 2 * ∫ x, f x * u x ≤ (∫ x, W x * u x ^ 2) + ∫ x, f x * (f x * om2 x) := by
    have i : Integrable fun x => W x * u x ^ 2 := by fun_prop
    have j : Integrable fun x => f x * (f x * om2 x) := by fun_prop
    rw [← integral_const_mul, ← integral_add i j]; refine integral_mono_ae (by fun_prop) (i.add j) ?_
    --> ⊢ (fun a => 2 * (f a * u a)) ≤ᵐ[volume] fun a => W a * u a ^ 2 + f a * (f a * om2 a)
    filter_upwards [h] with x h
    --> x : Config 2;  h : 0 < om2 x ∧ 1 ≤ om2 x * W x
    --> ⊢ 2 * (f x * u x) ≤ W x * u x ^ 2 + f x * (f x * om2 x)
    apply le_of_mul_le_mul_left _ h.1
    --> ⊢ om2 x * (2 * (f x * u x)) ≤ om2 x * (W x * u x ^ 2 + f x * (f x * om2 x))
    linarith [sq_nonneg (u x - om2 x * f x), mul_le_mul_of_nonneg_right h.2 (sq_nonneg (u x))]
  linarith [k (fun x => ∑ a ∈ range (off 4), c a * chi a x) (by fun_prop)]
theorem bazij (E : Eri.Facts) (H : Two.Facts) {W : Config 2 → ℝ} (hW : Weight W) (h : ∀ᵐ x, 0 < om2 x ∧ 1 ≤ om2 x * W x) {ψ : Config 15 → ℝ} (t : Test ψ) {i j} (n : i ≠ j) :
    ∑ A ∈ range 4, S4 (fm A) (fun p q r s => YY 4 A p q r s * rdm₂ ψ i j (pp A p q) (pp A r s)) ≤ ∫ x, W ![x i, x j] * ψ x ^ 2 := by
  let T : Finset (Σ _ : ℕ, ℕ × ℕ) := (range 4).sigma fun A => range (fm A) ×ˢ range (fm A)
  let M (a b : Σ _ : ℕ, ℕ × ℕ) : ℝ := if a.1 = b.1 then -YY 4 a.1 a.2.1 a.2.2 b.2.1 b.2.2 else 0
  have e (g : (Σ _ : ℕ, ℕ × ℕ) → (Σ _ : ℕ, ℕ × ℕ) → ℝ) : ∑ a ∈ T, ∑ b ∈ T, M a b * g a b = -∑ A ∈ range 4, S4 (fm A) fun p q r s => YY 4 A p q r s * g ⟨A,p,q⟩ ⟨A,r,s⟩ := by
    simp only [T, sum_sigma, sum_product, S4, ← sum_neg_distrib]; sc A a; sc p b; sc q c
    --> A : ℕ;  a : A < 4;  p : ℕ;  b : p < fm A;  q : ℕ;  c : q < fm A
    --> ⊢ ∑ x ∈ range 4, ∑ x_1 ∈ range (fm x), ∑ y ∈ range (fm x), M ⟨A, (p, q)⟩ ⟨x, (x_1, y)⟩ * g ⟨A, (p, q)⟩ ⟨x, (x_1, y)⟩ = ∑ x ∈ range (fm A), ∑ x_1 ∈ range (fm A), -(YY 4 A p q x x_1 * g ⟨A, (p, q)⟩ ⟨A, (x, x_1)⟩)
    rw [sum_eq_single_of_mem A (mem_range.2 a) (fun B _ h => by simp [M, h.symm])]; /-> ⊢ ∑ x ∈ range (fm A), ∑ y ∈ range (fm A), M ⟨A, (p, q)⟩ ⟨A, (x, y)⟩ * g ⟨A, (p, q)⟩ ⟨A, (x, y)⟩ = … -/ simp [M]
  have := lift₂ (t := T) (M := M) (c := 0) (e := 0) (f := fun a => pp a.1 a.2.1 a.2.2) t n hW (fun a _ => by have := pp_r a.1 a.2.1 a.2.2; fun_prop) fun u hu _ => by
    --> u : (Fin 2 → Space) → ℝ;  hu : Test u
    --> x✝ : (∀ (x : Fin 15 → Space), ψ (x ∘ ⇑(Equiv.swap i j)) = -ψ x) → Pauli 2 u
    --> ⊢ 0 * ∫ (y : Fin 2 → Space), u y ^ 2 ≤ (0 * ((∫ (y : Config 2), gradSqOf 0 u y) + ∫ (y : Config 2), gradSqOf 1 u y) + ∫ (y : Config 2), W y * u y ^ 2) + ∑ a ∈ T, ∑ b ∈ T, M a b * ((∫ (y : Config 2), pp a.fst a.snd.1 a.snd.2 y * u y) * ∫ (y : Config 2), pp b.fst b.snd.1 b.snd.2 y * u y)
    rw [e]; have := baz2 E H hW h hu.trial; dsimp only; /-> this : (∑ A ∈ range 4, S4 (fm A) fun p q r s => YY 4 A p q r s * ((∫ (x : Config 2), pp A p q x * u x) * ∫ (x : Config 2), pp A r s x * u x)) ≤ ∫ (x : Config 2), W x * u x ^ 2  ⊢ 0 * ∫ (y : Fin 2 → Space), u y ^ 2 ≤ … + -∑ A ∈ range 4, S4 (fm A) fun p q r s => YY 4 A p q r s * ((∫ (y : Config 2), pp A p q y * u y) * ∫ (y : Config 2), pp A r s y * u y) -/ linarith
  --> this : 0 * ∫ (x : Config 15), ψ x ^ 2 ≤ (0 * ((∫ (x : Config 15), gradSqOf i ψ x) + ∫ (x : Config 15), gradSqOf j ψ x) + ∫ (x : Config 15), W ![x i, x j] * ψ x ^ 2) + ∑ a ∈ T, ∑ b ∈ T, M a b * rdm₂ ψ i j (pp a.fst a.snd.1 a.snd.2) (pp b.fst b.snd.1 b.snd.2)
  rw [e] at this; dsimp only at this; /-> this : 0 * ∫ (x : Config 15), ψ x ^ 2 ≤ … + -∑ A ∈ range 4, S4 (fm A) fun p q r s => YY 4 A p q r s * rdm₂ ψ i j (pp A p q) (pp A r s) -/ linarith
theorem baz (E : Eri.Facts) (H : Two.Facts) {W : Config 2 → ℝ} (hW : Weight W) (h : ∀ᵐ x, 0 < om2 x ∧ 1 ≤ om2 x * W x) {ψ : Config 15 → ℝ} (t : Test ψ) (P : Pauli 8 ψ) :
    ∑ A ∈ range 4, E2 (embed 8 ψ) (fm A) (ph A) (YY 4 A) ≤ ∑ i, ∑ j ∈ Iio i, ((∫ x, W ![x i, x j] * ψ x ^ 2) + ∫ x, W ![x j, x i] * ψ x ^ 2) := by
  rw [sum_pairs_by_spin 8 fun i j => ∫ x, W ![x i, x j] * ψ x ^ 2]
  --> ⊢ … ≤ ∑ s ∈ range 2, ∑ t ∈ range 2, ∑ i with spin 8 i = s, ∑ j with spin 8 j = t ∧ j ≠ i, ∫ (x : Config 15), W ![x i, x j] * ψ x ^ 2
  refine le_trans (le_of_eq ?_) (sum_le_sum fun s _ => sum_le_sum fun s' _ => sum_le_sum fun i _ => sum_le_sum fun j m => bazij E H hW h t (mem_filter.1 m).2.2.symm)
  --> ⊢ … = ∑ i ∈ range 2, ∑ i_1 ∈ range 2, ∑ i with spin 8 i = i, ∑ i_2 with spin 8 i_2 = i_1 ∧ i_2 ≠ i, ∑ A ∈ range 4, S4 (fm A) fun p q r s => YY 4 A p q r s * rdm₂ ψ i i_2 (pp A p q) (pp A r s)
  have z (m) (I : Finset (Fin 15)) (f : Fin 15 → ℕ → ℕ → ℕ → ℕ → ℝ) : S4 m (fun p q r s => ∑ k ∈ I, f k p q r s) = ∑ k ∈ I, S4 m (f k) := by
    simp only [S4, sum_comm (s := range m) (t := I)]
  simp only [E2, Dm, inner_destroy₂ _ _ P t.trial.rapid (ph_r _ _) (ph_r _ _) (ph_r _ _) (ph_r _ _), spinRdm₂, mul_sum, S4sum, z]
  --> ⊢ (∑ A ∈ range 4, ∑ x ∈ range 2, ∑ x_1 ∈ range 2, ∑ x with spin 8 x = x, ∑ k with spin 8 k = x_1 ∧ k ≠ x, S4 (fm A) fun p q r s => YY 4 A p q r s * rdm₂ ψ x k (fun y => ph A p (y 0) * ph A q (y 1)) fun y => ph A r (y 0) * ph A s (y 1)) = …
  iterate 4 (rw [sum_comm]; refine sum_congr rfl fun _ _ => ?_)
  --> x✝⁷ : ℕ;  x✝⁶ : x✝⁷ ∈ range 2;  x✝⁵ : ℕ;  x✝⁴ : x✝⁵ ∈ range 2;  x✝³ : Fin 15
  --> x✝² : x✝³ ∈ {i | spin 8 i = x✝⁷};  x✝¹ : Fin 15;  x✝ : x✝¹ ∈ {j | spin 8 j = x✝⁵ ∧ j ≠ x✝³}
  --> ⊢ (∑ x ∈ range 4, S4 (fm x) fun p q r s => YY 4 x p q r s * rdm₂ ψ x✝³ x✝¹ (fun y => ph x p (y 0) * ph x q (y 1)) fun y => ph x r (y 0) * ph x s (y 1)) = ∑ A ∈ range 4, S4 (fm A) fun p q r s => YY 4 A p q r s * rdm₂ ψ x✝³ x✝¹ (pp A p q) (pp A r s)
  rfl
end
end

-- Module Rough
def Rough.Facts : Prop :=
  (∀ «j» : ℕ, «j» < (Numerics.«onn») → (∀ «w» : ℕ, «w» < (2 : ℕ) → (((0 : ℝ) < (Numerics.«oa» «j» «w»)) ∧ (((Numerics.«eat» (Numerics.«oE» «j» «w»)) = (Numerics.«oA» «j»)) ∧ (∀ «a» : ℕ, «a» < (Numerics.«oN» «j») → (∀ «b» : ℕ, «b» < ((Numerics.«oN» «j») - «a») → (∀ «c» : ℕ, «c» < (((Numerics.«oN» «j») - «a») - «b») → (((Numerics.«ox» «j» «w» «a» «b» «c») < (Numerics.«nb»)) ∧ (((Numerics.«bs» (Numerics.«ox» «j» «w» «a» «b» «c»)) = (Numerics.«oE» «j» «w»)) ∧ (((Numerics.«bl» (Numerics.«ox» «j» «w» «a» «b» «c») (0 : ℕ)) = «a») ∧ (((Numerics.«bl» (Numerics.«ox» «j» «w» «a» «b» «c») (1 : ℕ)) = «b») ∧ ((Numerics.«bl» (Numerics.«ox» «j» «w» «a» «b» «c») (2 : ℕ)) = «c»)))))))))))) ∧
  True
section
noncomputable section
open QM Finset Numerics Filter
theorem Ga_c (a c) : ContDiff ℝ (⊤ : ℕ∞) (Ga a c) := (contDiff_const.mul ((contDiff_id.sub contDiff_const).norm_sq ℝ)).exp
theorem Ga_lap (a c x) : lap (Ga a c) x = (4 * a ^ 2 * ‖x - vec c‖ ^ 2 - 6 * a) * Ga a c x := by
  have g : Ga a c = gto a (vec c) fun _ => 0 := by ext; /-> ⊢ Ga a c x✝ = gto a (vec c) (fun x => 0) x✝ -/ simp [Ga, gto]
  --> g : Ga a c = gto a (vec c) fun x => 0
  rw [g, lap_gto, nsq]; simp [Fin.sum_univ_three, gto, Fin.prod_univ_three]; ring
theorem pd_lin (n) (c : ℕ → ℝ) {f : ℕ → Space → ℝ} (h : ∀ i, ContDiff ℝ (⊤ : ℕ∞) (f i)) (v) : pd v (fun x => ∑ i ∈ range n, c i * f i x) = fun x => ∑ i ∈ range n, c i * pd v (f i) x := by
  ext x; unfold pd
  --> x : Space
  --> ⊢ (fderiv ℝ (fun x => ∑ i ∈ range n, c i * f i x) x) v = ∑ i ∈ range n, c i * (fderiv ℝ (f i) x) v
  rw [(HasFDerivAt.fun_sum fun i _ => ((h i).differentiable (by simp) x).hasFDerivAt.const_mul (c i)).fderiv]; /-> ⊢ (∑ i ∈ range n, c i • fderiv ℝ (f i) x) v = ∑ i ∈ range n, c i * (fderiv ℝ (f i) x) v -/ simp
def fG (n : ℕ) (c a C : ℕ → ℝ) (x : Space) := ∑ i ∈ range n, c i * Ga (posi (a i)) C x
theorem fG_c (n c a C) : ContDiff ℝ (⊤ : ℕ∞) (fG n c a C) := ContDiff.sum fun _ _ => contDiff_const.mul (Ga_c _ _)
theorem pd_c {f : Space → ℝ} (h : ContDiff ℝ (⊤ : ℕ∞) f) (v) : ContDiff ℝ (⊤ : ℕ∞) (pd v f) := (h.fderiv_right (by simp)).clm_apply contDiff_const
theorem fG_lap (n c a C x) : lap (fG n c a C) x = ∑ i ∈ range n, c i * lap (Ga (posi (a i)) C) x := by
  unfold lap fG; simp only [pd_lin n c fun _ => Ga_c _ _, pd_lin n c fun _ => pd_c (Ga_c _ _) _, mul_sum]; /-> ⊢ ∑ x_1, ∑ i ∈ range n, c i * pd (unit x_1) (pd (unit x_1) (Ga (posi (a i)) C)) x = ∑ x_1 ∈ range n, ∑ i, c x_1 * pd (unit i) (pd (unit i) (Ga (posi (a x_1)) C)) x -/ exact sum_comm
def Geq (f : Space → ℝ) (b : ℝ) := Integrable f ∧ -b ≤ ∫ x, f x
theorem Geq.add {f g a b} (h : Geq f a) (k : Geq g b) : Geq (fun x => f x + g x) (a + b) := ⟨h.1.add k.1, by rw [integral_add h.1 k.1]; /-> ⊢ -(a + b) ≤ (∫ (a : Space), f a) + ∫ (a : Space), g a -/ linarith [h.2, k.2]⟩
theorem Geq.sum {n} {f : ℕ → Space → ℝ} {b : ℕ → ℝ} (h : ∀ j < n, Geq (f j) (b j)) : Geq (fun x => ∑ j ∈ range n, f j x) (∑ j ∈ range n, b j) := by
  induction n with
  --> h : ∀ j < 0, Geq (f j) (b j)  ⊢ Geq (fun x => ∑ j ∈ range 0, f j x) (∑ j ∈ range 0, b j)
  | zero => simp [Geq]
  --> ih : (∀ j < n, Geq (f j) (b j)) → Geq (fun x => ∑ j ∈ range n, f j x) (∑ j ∈ range n, b j)
  --> h : ∀ j < n + 1, Geq (f j) (b j)
  --> ⊢ Geq (fun x => ∑ j ∈ range (n + 1), f j x) (∑ j ∈ range (n + 1), b j)
  | succ n ih => simp only [sum_range_succ]; /-> ⊢ Geq (fun x => ∑ j ∈ range n, f j x + f n x) (∑ j ∈ range n, b j + b n) -/ exact (ih fun j _ => h j (by omega)).add (h n (by omega))
theorem Geq.cg {f g a b} (h : Geq f a) (e : g = f) (k : b = a) : Geq g b := by rw [e, k]; /-> ⊢ Geq f a -/ exact h
theorem wInt (U v : Space → ℝ) (_ : Weight U) (_ : Trial v) : Integrable fun x => U x * v x ^ 2 := by fun_prop
theorem cInt {g v : Space → ℝ} (a : Continuous g) (b : Test v) : Integrable fun x => g x * v x ^ 2 := by
  have c := b.1.continuous
  --> c : Continuous v
  refine Continuous.integrable_of_hasCompactSupport (by fun_prop) (b.2.mono ?_)
  --> ⊢ (Function.support fun x => g x * v x ^ 2) ⊆ Function.support v
  intro x h k; /-> x : Space;  h : x ∈ Function.support fun x => g x * v x ^ 2;  k : v x = 0  ⊢ False -/ simp [k] at h
theorem ims {f u U : Space → ℝ} (hf : ContDiff ℝ (⊤ : ℕ∞) f) (hu : Test u) (hU : Weight U) {e b : ℝ}
    (h : Test (fun x => f x * u x) → e * (∫ x, (f x * u x) ^ 2) - b ≤ form₁ U (fun x => f x * u x) fun x => f x * u x) :
    Geq (fun x => f x ^ 2 * gradSq u x / 2 - (f x ^ 2 * (e - U x) + f x * lap f x / 2) * u x ^ 2) b := by
  have t : Test fun x => f x * u x := ⟨hf.mul hu.1, hu.2.mul_left⟩
  have h := h t
  --> h : (e * ∫ (x : Space), (f x * u x) ^ 2) - b ≤ form₁ U (fun x => f x * u x) fun x => f x * u x
  have i1 (k) : Integrable fun x => f x ^ 2 * pd (unit k) u x ^ 2 := cInt (g := fun x => f x ^ 2) (hf.continuous.pow 2) (hu.pd _)
  have i2 (k) : Integrable fun x => f x * pd (unit k) (pd (unit k) f) x * u x ^ 2 := cInt (g := fun x => f x * pd (unit k) (pd (unit k) f) x) (hf.continuous.mul (pd_c (pd_c hf _) _).continuous) hu
  have j := wInt
  --> j : ∀ (U v : Space → ℝ), Weight U → Trial v → Integrable (fun x => U x * v x ^ 2) volume
  have i3 := j _ _ hU t.trial
  --> i3 : Integrable (fun x => U x * (f x * u x) ^ 2) volume
  have i4 := j (fun _ => e) _ (by fun_prop) t.trial
  --> i4 : Integrable (fun x => e * (f x * u x) ^ 2) volume
  have i5 (k) := ((i1 k).sub' (i2 k)).div_const 2
  --> i5 : ∀ (k : Fin 3), Integrable (fun x => (f x ^ 2 * pd (unit k) u x ^ 2 - f x * pd (unit k) (pd (unit k) f) x * u x ^ 2) / 2) volume
  have i6 := integrable_finsetSum univ fun k _ => i5 k
  --> i6 : Integrable (fun a => ∑ i, (f a ^ 2 * pd (unit i) u a ^ 2 - f a * pd (unit i) (pd (unit i) f) a * u a ^ 2) / 2) volume
  have : Geq (fun x => ∑ k, (f x ^ 2 * pd (unit k) u x ^ 2 - f x * pd (unit k) (pd (unit k) f) x * u x ^ 2) / 2 + (U x * (f x * u x) ^ 2 - e * (f x * u x) ^ 2)) b := by
    refine ⟨i6.add (i3.sub i4), ?_⟩
    --> ⊢ -b ≤ ∫ (x : Space), … x
    rw [integral_add i6 (i3.sub' i4), integral_sub i3 i4, integral_finsetSum _ fun k _ => i5 k, integral_const_mul]
    --> ⊢ -b ≤ (∑ i, ∫ (a : Space), (f a ^ 2 * pd (unit i) u a ^ 2 - f a * pd (unit i) (pd (unit i) f) a * u a ^ 2) / 2) + ((∫ (a : Space), U a * (f a * u a) ^ 2) - e * ∫ (a : Space), (f a * u a) ^ 2)
    rw [form₁_eq hU t.trial t.trial] at h
    --> h : … ≤ ∑ k, (∫ (x : Space), pd (unit k) (fun x => f x * u x) x * pd (unit k) (fun x => f x * u x) x) / 2 + ∫ (x : Space), U x * (f x * u x * (f x * u x))
    simp only [← sq, integral_pd_mul_sq hf hu] at h
    --> h : … ≤ ∑ x, ((∫ (x_1 : Space), f x_1 ^ 2 * pd (unit x) u x_1 ^ 2) - ∫ (x_1 : Space), f x_1 * pd (unit x) (pd (unit x) f) x_1 * u x_1 ^ 2) / 2 + ∫ (x : Space), U x * (f x * u x) ^ 2
    simp only [integral_div, integral_sub (i1 _) (i2 _)]; /-> ⊢ -b ≤ ∑ x, ((∫ (a : Space), f a ^ 2 * pd (unit x) u a ^ 2) - ∫ (a : Space), f a * pd (unit x) (pd (unit x) f) a * u a ^ 2) / 2 + … -/ linarith
  refine this.cg (funext fun x => ?_) rfl; simp only [gradSq, lap, Fin.sum_univ_three]; ring
theorem sum_pi3 (s : Fin 3 → Finset ℕ) (f : (Fin 3 → ℕ) → ℝ) : ∑ j ∈ Fintype.piFinset s, f j = ∑ a ∈ s 0, ∑ b ∈ s 1, ∑ c ∈ s 2, f ![a,b,c] := by
  simp only [← sum_product']
  have e (j : Fin 3 → ℕ) : ![j 0, j 1, j 2] = j := by ext k; fin_cases k <;> rfl
  refine sum_nbij' (fun j => (j 0, j 1, j 2)) (fun p => ![p.1, p.2.1, p.2.2]) ?_ ?_ ?_ ?_ ?_ <;> simp +contextual [e, Fin.forall_fin_succ]
def co (u : Space → ℝ) (i : ℕ) := ∫ x, BB i x * u x
theorem co_lin {u} (hu : Rapid u) (n) (c : ℕ → ℝ) : ∫ x, (∑ i ∈ range n, c i * BB i x) * u x = ∑ i ∈ range n, c i * co u i := by
  simp only [sum_mul, mul_assoc]; rw [integral_finsetSum _ (by intros; fun_prop)]; /-> ⊢ ∑ i ∈ range n, ∫ (a : Space), c i * (BB i a * u a) = ∑ i ∈ range n, c i * co u i -/ simp only [integral_const_mul, co]
theorem ov_eq (H : Rough.Facts) {j a b c} (hj : j < onn) (h : a + b + c < oN j) (x) : ∑ i ∈ range nb, ov i j a b c * BB i x =
    oscillatorState (fun _ => posi (ow j)) (vec (nX (oA j))) ![a,b,c] x * fG 2 (oc j) (oa j) (nX (oA j)) x := by
  rw [fG, mul_sum, oscillatorState_eq, sum_pi3]; simp only [ov, h, if_true, sum_mul, Matrix.cons_val]
  rw [sum_comm]; sc w hw; rw [sum_comm]; sc p hp; rw [sum_comm]; sc q hq; rw [sum_comm]; sc r hr
  --> w : ℕ;  hw : w < 2;  p : ℕ;  hp : p < a + 1;  q : ℕ;  hq : q < b + 1;  r : ℕ;  hr : r < c + 1
  --> ⊢ ∑ x_1 ∈ range nb, (if ox j w p q r = x_1 then oc j w * (qm_oscillator (posi (ow j)) a p * qm_oscillator (posi (ow j)) b q * qm_oscillator (posi (ow j)) c r) else 0) * BB x_1 x = (∏ k, qm_oscillator (posi (ow j)) (![a, b, c] k) (![p, q, r] k)) * ((∏ x_1, (x.ofLp x_1 - (vec (nX (oA j))).ofLp x_1) ^ ![p, q, r] x_1) * Real.exp (-(posi (ow j) / 2) * ‖x - vec (nX (oA j))‖ ^ 2)) * (oc j w * Ga (posi (oa j w)) (nX (oA j)) x)
  obtain ⟨a1, a2, a3⟩ := H.1 j hj w hw
  --> a1 : 0 < oa j w;  a2 : eat (oE j w) = oA j
  --> a3 : ∀ a < oN j, ∀ b < oN j - a, ∀ c < oN j - a - b, ox j w a b c < nb ∧ bs (ox j w a b c) = oE j w ∧ bl (ox j w a b c) 0 = a ∧ bl (ox j w a b c) 1 = b ∧ bl (ox j w a b c) 2 = c
  obtain ⟨b1, b2, b3, b4, b5⟩ := a3 p (by omega) q (by omega) r (by omega)
  --> b1 : ox j w p q r < nb;  b2 : bs (ox j w p q r) = oE j w;  b3 : bl (ox j w p q r) 0 = p
  --> b4 : bl (ox j w p q r) 1 = q;  b5 : bl (ox j w p q r) 2 = r
  have e : ea (oE j w) = posi (ow j) / 2 + posi (oa j w) := by rw [posi.eq_1 (oa j w), if_pos a1, oa]; /-> ⊢ ea (oE j w) = posi (ow j) / 2 + (ea (oE j w) - posi (ow j) / 2) -/ ring
  have e3 : ec (oE j w) = nX (oA j) := by ext k; /-> k : ℕ  ⊢ ec (oE j w) k = nX (oA j) k -/ rw [ec, a2]
  simp [e3, b1, BB, gto, Fin.prod_univ_three, b2, b3, b4, b5, a2, e, Ga, add_mul, Real.exp_add]; ring
theorem RR_q (c) : quad nb RR c = ∑ j ∈ range onn, ∑ a ∈ range (oN j), ∑ b ∈ range (oN j - a), ∑ d ∈ range (oN j - a - b), posi (ow j) * (oN j - a - b - d) * (∑ i ∈ range nb, ov i j a b d * c i) ^ 2 := by
  have e (a b c : ℝ) : (if a = 0 then 0 else b * (a * c)) = b * (a * c) := by split_ifs <;> simp [*]
  unfold RR; /-> ⊢ quad nb (fun i k => ∑ j ∈ range onn, ∑ a ∈ range (oN j), ∑ b ∈ range (oN j - a), ∑ c ∈ range (oN j - a - b), if ov i j a b c = 0 then 0 else posi (ow j) * (↑(oN j) - ↑a - ↑b - ↑c) * (ov i j a b c * ov k j a b c)) c = … -/ simp only [e, quad_sum, quad_mul, quad_outer, sq]
theorem rough_t (B : Box.Facts) (H : Rough.Facts) {u} (hu : Test u) : 0 ≤ form₁ (fun x => VV x - ez) u u + quad nb RR (co u) := by
  have ht := hu.trial
  --> ht : Trial u
  have a : Geq (fun x => ∑ j ∈ range onn, (oF 1 j ‖x - vec (nX (oA j))‖ * (-gradSq u x / 2) - oF 0 j ‖x - vec (nX (oA j))‖ * u x ^ 2)) (quad nb RR (co u)) := by
    rw [RR_q]; refine Geq.sum fun j hj => ?_
    --> j : ℕ;  hj : j < onn
    --> ⊢ Geq (fun x => … - …) (∑ a ∈ range (oN j), ∑ b ∈ range (oN j - a), ∑ d ∈ range (oN j - a - b), posi (ow j) * (↑(oN j) - ↑a - ↑b - ↑d) * (∑ i ∈ range nb, ov i j a b d * co u i) ^ 2)
    have K0 := fun t : Test (fun x => fG 2 (oc j) (oa j) (nX (oA j)) x * u x) => oscillator_shells (posi_pos (ow j)) (vec (nX (oA j))) (oN j) t.trial
    have K := ims (fG_c 2 (oc j) (oa j) (nX (oA j))) hu (U := fun x => posi (ow j) ^ 2 / 2 * ‖x - vec (nX (oA j))‖ ^ 2) (by fun_prop) K0
    refine K.cg ?_ ?_
    --> ⊢ … = fun x => fG 2 (oc j) (oa j) (nX (oA j)) x ^ 2 * gradSq u x / 2 - (fG 2 (oc j) (oa j) (nX (oA j)) x ^ 2 * (posi (ow j) * (↑(oN j) + 3 / 2) - posi (ow j) ^ 2 / 2 * ‖x - vec (nX (oA j))‖ ^ 2) + fG 2 (oc j) (oa j) (nX (oA j)) x * lap (fG 2 (oc j) (oa j) (nX (oA j))) x / 2) * u x ^ 2
    · ext x; rw [fG_lap]; simp only [Ga_lap]
      --> x : Space
      --> ⊢ … = … - (… + (fG 2 (oc j) (oa j) (nX (oA j)) x * ∑ x_1 ∈ range 2, oc j x_1 * ((4 * posi (oa j x_1) ^ 2 * ‖x - vec (nX (oA j))‖ ^ 2 - 6 * posi (oa j x_1)) * Ga (posi (oa j x_1)) (nX (oA j)) x)) / 2) * u x ^ 2
      simp only [oF, gS, fG, Ga, sum_range_succ, sum_range_zero, o0, o2, if_true, one_ne_zero, if_false, neg_add, add_mul, Real.exp_add]; ring
    --> ⊢ ∑ a ∈ range (oN j), … = ∑ m ∈ shellsBelow (oN j), posi (ow j) * (↑(oN j) - ↑(m 0) - ↑(m 1) - ↑(m 2)) * (∫ (x : Space), oscillatorState (fun x => posi (ow j)) (vec (nX (oA j))) m x * (fG 2 (oc j) (oa j) (nX (oA j)) x * u x)) ^ 2
    · rw [sum_shellsBelow]; sc a ha; sc b hb; sc c hc
      --> a : ℕ;  ha : a < oN j;  b : ℕ;  hb : b < oN j - a;  c : ℕ;  hc : c < oN j - a - b
      --> ⊢ posi (ow j) * (↑(oN j) - ↑a - ↑b - ↑c) * (∑ i ∈ range nb, ov i j a b c * co u i) ^ 2 = posi (ow j) * (↑(oN j) - ↑(![a, b, c] 0) - ↑(![a, b, c] 1) - ↑(![a, b, c] 2)) * (∫ (x : Space), oscillatorState (fun x => posi (ow j)) (vec (nX (oA j))) ![a, b, c] x * …) ^ 2
      rw [← co_lin ht.rapid]; /-> ⊢ … * (∫ (x : Space), (∑ i ∈ range nb, ov i j a b c * BB i x) * u x) ^ 2 = … -/ simp only [ov_eq H hj (show a + b + c < _ by omega), mul_assoc, Matrix.cons_val]
  have b : Geq (fun x => ∑ j ∈ range yn, ((yF 1 j ‖x - vec (nX (yA j))‖ + yG 1 j ‖x - vec (nX (yA j))‖) * (-gradSq u x / 2) - (yF 0 j ‖x - vec (nX (yA j))‖ + yG 0 j ‖x - vec (nX (yA j))‖) * u x ^ 2)) (∑ j ∈ range yn, 0) := by
    refine Geq.sum fun j hj => ?_
    --> j : ℕ;  hj : j < yn  ⊢ Geq (fun x => … - …) 0
    convert ims (fG_c 1 (fun _ => yc j) (fun _ => ya j) (nX (yA j))) hu (U := fun x => -posi (yz j) / ‖x - vec (nX (yA j))‖) (e := -posi (yz j) ^ 2 / 2) (b := 0) (by fun_prop) (fun t => by simpa [bohrLevel, hydrogenShells] using hydrogen_shells (posi_pos (yz j)) (vec (nX (yA j))) 0 t) using 1
    --> ⊢ … = fun x => fG 1 (fun x => yc j) (fun x => ya j) (nX (yA j)) x ^ 2 * gradSq u x / 2 - (fG 1 (fun x => yc j) (fun x => ya j) (nX (yA j)) x ^ 2 * (-posi (yz j) ^ 2 / 2 - -posi (yz j) / ‖x - vec (nX (yA j))‖) + fG 1 (fun x => yc j) (fun x => ya j) (nX (yA j)) x * lap (fG 1 (fun x => yc j) (fun x => ya j) (nX (yA j))) x / 2) * u x ^ 2
    ext x; rw [fG_lap]; simp only [Ga_lap]
    --> x : Space
    --> ⊢ … = … - (… + (… * ∑ x_1 ∈ range 1, yc j * ((4 * posi (ya j) ^ 2 * ‖x - vec (nX (yA j))‖ ^ 2 - 6 * posi (ya j)) * Ga (posi (ya j)) (nX (yA j)) x)) / 2) * u x ^ 2
    simp only [yF, yG, sel_eq, gS, fG, Ga, sum_range_succ, sum_range_zero, y0, y2, if_true, one_ne_zero, if_false, neg_add, add_mul, Real.exp_add]; ring
  have c := a.add b
  --> c : Geq (fun x => ∑ j ∈ range onn, (oF 1 j ‖x - vec (nX (oA j))‖ * (-gradSq u x / 2) - oF 0 j ‖x - vec (nX (oA j))‖ * u x ^ 2) + ∑ j ∈ range yn, ((yF 1 j ‖x - vec (nX (yA j))‖ + yG 1 j ‖x - vec (nX (yA j))‖) * (-gradSq u x / 2) - (yF 0 j ‖x - vec (nX (yA j))‖ + yG 0 j ‖x - vec (nX (yA j))‖) * u x ^ 2)) (quad nb RR (co u) + ∑ j ∈ range yn, 0)
  have w : Weight fun x => VV x - ez := by have := VV_t; /-> this : Tempered VV -/ fun_prop
  have i1 : Integrable fun x => gradSq u x / 2 := by unfold gradSq; /-> ⊢ Integrable (fun x => (∑ k, pd (unit k) u x ^ 2) / 2) volume -/ fun_prop
  have i2 : ∀ V : Space → ℝ, Weight V → Integrable fun x => V x * u x ^ 2 := by intros; /-> a✝ : Weight V✝  ⊢ Integrable (fun x => V✝ x * u x ^ 2) volume -/ fun_prop
  have := c.2.trans (integral_mono_ae c.1 (i1.add (i2 _ w)) (by
    --> ⊢ (fun x => ∑ j ∈ range onn, (oF 1 j ‖x - vec (nX (oA j))‖ * (-gradSq u x / 2) - oF 0 j ‖x - vec (nX (oA j))‖ * u x ^ 2) + ∑ j ∈ range yn, ((yF 1 j ‖x - vec (nX (yA j))‖ + yG 1 j ‖x - vec (nX (yA j))‖) * (-gradSq u x / 2) - (yF 0 j ‖x - vec (nX (yA j))‖ + yG 0 j ‖x - vec (nX (yA j))‖) * u x ^ 2)) ≤ᵐ[volume] (fun x => gradSq u x / 2) + fun x => (VV x - ez) * u x ^ 2
    filter_upwards [box_le B (w := 0) (by omega), box_le B (w := 1) (by omega)] with x p q
    --> x : Space
    --> p : thr 0 ≤ sel 0 0 * VV x + ∑ j ∈ range onn, oF 0 j ‖x - vec (nX (oA j))‖ + ∑ j ∈ range yn, (yF 0 j ‖x - vec (nX (yA j))‖ + yG 0 j ‖x - vec (nX (yA j))‖)
    --> q : thr 1 ≤ sel 1 0 * VV x + ∑ j ∈ range onn, oF 1 j ‖x - vec (nX (oA j))‖ + ∑ j ∈ range yn, (yF 1 j ‖x - vec (nX (yA j))‖ + yG 1 j ‖x - vec (nX (yA j))‖)
    --> ⊢ … ≤ ((fun x => gradSq u x / 2) + fun x => (VV x - ez) * u x ^ 2) x
    simp only [thr, sel_eq, if_true, one_ne_zero, if_false] at p q
    --> p : ez ≤ 1 * VV x + … + …;  q : -1 ≤ 0 * VV x + … + …
    simp only [sum_sub_distrib, ← sum_mul, Pi.add_apply]
    --> ⊢ (∑ i ∈ range onn, oF 1 i ‖x - vec (nX (oA i))‖) * (-gradSq u x / 2) - (∑ i ∈ range onn, oF 0 i ‖x - vec (nX (oA i))‖) * u x ^ 2 + ((∑ i ∈ range yn, (yF 1 i ‖x - vec (nX (yA i))‖ + yG 1 i ‖x - vec (nX (yA i))‖)) * (-gradSq u x / 2) - (∑ i ∈ range yn, (yF 0 i ‖x - vec (nX (yA i))‖ + yG 0 i ‖x - vec (nX (yA i))‖)) * u x ^ 2) ≤ gradSq u x / 2 + (VV x - ez) * u x ^ 2
    have g : 0 ≤ gradSq u x := by unfold gradSq; /-> ⊢ 0 ≤ ∑ k, pd (unit k) u x ^ 2 -/ positivity
    linarith [mul_le_mul_of_nonneg_right p (sq_nonneg (u x)), mul_le_mul_of_nonneg_right q g]))
  --> this : -(quad nb RR (co u) + ∑ j ∈ range yn, 0) ≤ ∫ (x : Space), ((fun x => gradSq u x / 2) + fun x => (VV x - ez) * u x ^ 2) x
  rw [integral_add' i1 (i2 _ w), integral_div, sum_const_zero] at this
  --> this : -(quad nb RR (co u) + 0) ≤ (∫ (a : Space), gradSq u a) / 2 + ∫ (a : Space), (VV a - ez) * u a ^ 2
  rw [form₁_self w ht]; /-> ⊢ 0 ≤ ((∫ (x : Space), gradSq u x) / 2 + ∫ (x : Space), (VV x - ez) * u x ^ 2) + quad nb RR (co u) -/ linarith
theorem Vz_w : Weight fun x => VV x - ez := by have := VV_t; fun_prop
theorem rough (B : Box.Facts) (H : Rough.Facts) {u} (hu : Trial u) : 0 ≤ form₁ (fun x => VV x - ez) u u + quad nb RR (co u) := by
  obtain ⟨F, f⟩ := hu.exists_approximates
  --> F : ℕ → Space → ℝ;  f : Approximates F u
  have c (i) : Tendsto (fun n => co (F n) i) atTop (nhds (co u i)) := f.3.integral_mul (by have := BB_r i; /-> i : ℕ;  this : Rapid (BB i)  ⊢ Weight (BB i) -/ fun_prop)
  exact ge_of_tendsto' ((f.tendsto_form₁ f Vz_w).add (tendsto_finsetSum _ fun i _ => tendsto_finsetSum _ fun j _ => ((c i).mul_const _).mul (c j))) fun n => rough_t B H (f.1 n)
end
end

-- Module Goe
def Goe.Facts : Prop :=
  (∀ «u» : ℕ, «u» < (Numerics.«pn») → (((Numerics.«pg» «u») < (Numerics.«vn»)) ∧ (((Numerics.«pf» «u») < ((Numerics.«pg» «u») + (1 : ℕ))) ∧ ((Numerics.«px» (Numerics.«pg» «u») (Numerics.«pf» «u»)) = «u»)))) ∧
  (∀ «g» : ℕ, «g» < (Numerics.«vn») → (∀ «f» : ℕ, «f» < («g» + (1 … (the rest restates the numerics in Lean)
section
noncomputable section
open QM Finset Numerics
def Ev (f : Space → ℝ) (b : ℝ) := Integrable f ∧ ∫ x, f x = b
theorem Ev.add {f g a b} (h : Ev f a) (k : Ev g b) : Ev (fun x => f x + g x) (a + b) := ⟨h.1.add k.1, by rw [integral_add h.1 k.1, h.2, k.2]⟩
theorem Ev.mul {f a} (h : Ev f a) (c) : Ev (fun x => c * f x) (c * a) := ⟨h.1.const_mul c, by rw [integral_const_mul, h.2]⟩
theorem Ev.sum (n) {f : ℕ → Space → ℝ} {b : ℕ → ℝ} (h : ∀ j, Ev (f j) (b j)) : Ev (fun x => ∑ j ∈ range n, f j x) (∑ j ∈ range n, b j) :=
  ⟨integrable_finsetSum _ fun j _ => (h j).1, by rw [integral_finsetSum _ fun j _ => (h j).1]; sc j k; /-> j : ℕ;  k : j < n  ⊢ ∫ (a : Space), f j a = b j -/ exact (h j).2⟩
theorem Ev.cg {f g a} (h : Ev f a) (e : ∀ x, f x = g x) : Ev g a := funext e ▸ h
theorem Ev.qd {f : ℕ → ℕ → Space → ℝ} {b : ℕ → ℕ → ℝ} (h : ∀ i j, Ev (f i j) (b i j)) (n c) : Ev (fun x => quad n (f · · x) c) (quad n b c) := by
  simp only [quad, mul_right_comm (c _) _ (c _)]; /-> ⊢ Ev (fun x => ∑ x_1 ∈ range n, ∑ x_2 ∈ range n, c x_1 * c x_2 * f x_1 x_2 x) (∑ x ∈ range n, ∑ x_1 ∈ range n, c x * c x_1 * b x x_1) -/ exact .sum _ fun i => .sum _ fun j => (h i j).mul _
def zF (m x) := ∑ u ∈ range (zn m), zc m u * Ga (za m u) (zX m u) x
def zV (m s t i r j q) := ∑ u ∈ range (zn m), zK m s t u (zh m s t u) * ax s t 0 (el i r 0) (el j q 0) (zh m s t u) (zm m 0 u) * ax s t 1 (el i r 1) (el j q 1) (zh m s t u) (zm m 1 u) * ax s t 2 (el i r 2) (el j q 2) (zh m s t u) (zm m 2 u)
theorem ve_p (g) : 0 < ve g := posi_pos _
theorem zV_eq (m i r j q) : Ev (fun x => zF m x * (BE i r x * BE j q x)) (zV m (bs i) (bs j) i r j q) := by
  simp only [zF, sum_mul]; refine .sum _ fun u => ?_
  --> u : ℕ
  --> ⊢ Ev (fun x => zc m u * Ga (za m u) (zX m u) x * (BE i r x * BE j q x)) (zK m (bs i) (bs j) u (zh m (bs i) (bs j) u) * ax (bs i) (bs j) 0 (el i r 0) (el j q 0) (zh m (bs i) (bs j) u) (zm m 0 u) * ax (bs i) (bs j) 1 (el i r 1) (el j q 1) (zh m (bs i) (bs j) u) (zm m 1 u) * ax (bs i) (bs j) 2 (el i r 2) (el j q 2) (zh m (bs i) (bs j) u) (zm m 2 u))
  have p : 0 ≤ za m u := by have := ve_p u; have := ve_p (pg u); have := ve_p (pf u); unfold za; /-> this✝¹ : 0 < ve u;  this✝ : 0 < ve (pg u);  this : 0 < ve (pf u)  ⊢ 0 ≤ if m = 0 then 0 else if m = 1 then if u < vn then ve u else 0 else ve (pg u) + ve (pf u) -/ split_ifs <;> positivity
  have t : Tempered (Ga (za m u) (zX m u)) := (Tempered.id.sub (.const _)).gaussian p
  have k : zK m (bs i) (bs j) u (zh m (bs i) (bs j) u) = zc m u * KK (bs i) (bs j) (za m u) (zX m u 0) (zX m u 1) (zX m u 2) := by
    simp only [zK, KK, zh, tpi]; congr 3
    · simp [sd, zd, ec, sum_range_succ, pick]; ring
    --> ⊢ √(2 * Real.pi * (0.5 / (ea (bs i) + ea (bs j) + za m u))) = √(Real.pi / (ea (bs i) + ea (bs j) + za m u))
    · congr 1; /-> ⊢ 2 * Real.pi * (0.5 / (ea (bs i) + ea (bs j) + za m u)) = Real.pi / (ea (bs i) + ea (bs j) + za m u) -/ ring
  convert Ev.mul ⟨by fun_prop, I3_eq i r j q p (zX m u)⟩ (zc m u) using 1
  --> ⊢ … = fun x => zc m u * (Ga (za m u) (zX m u) x * (BE i r x * BE j q x))
  · simp only [mul_assoc]
  --> ⊢ … * … = zc m u * I3 i r j q (za m u) (zX m u 0) (zX m u 1) (zX m u 2)
  · rw [k]; /-> ⊢ zc m u * KK (bs i) (bs j) (za m u) (zX m u 0) (zX m u 1) (zX m u 2) * … * … * … = … -/ simp [I3, prod_range_succ, pick, zh, zm, mul_assoc]
theorem zF0 (x) : zF 0 x = 1 := by simp [zF, zn, zc, za, Ga]
theorem zF1 (x) : zF 1 x = VV x := by
  show ∑ u ∈ range vn, _ = _; sc u h
  --> u : ℕ;  h : u < vn  ⊢ zc 1 u * Ga (za 1 u) (zX 1 u) x = vc u * Ga (posi (va u)) (nX (vA u)) x
  have : zX 1 u = nX (vA u) := by ext; /-> ⊢ zX 1 u x✝ = nX (vA u) x✝ -/ simp [zX, h]
  simp [this, zc, za, h, ve]
theorem zF2 (H : Goe.Facts) (x) : VV x ^ 2 ≤ zF 2 x + tiny := by
  have e : zF 2 x = ∑ g ∈ range vn, ∑ f ∈ range (g+1), if px g f < pn then qc g f * Ga (ve g + ve f) (qX g f) x else 0 := by
    rw [sum_sigma', ← sum_filter]; show ∑ u ∈ range pn, _ = _
    --> ⊢ ∑ u ∈ range pn, zc 2 u * Ga (za 2 u) (zX 2 u) x = ∑ a ∈ (range vn).sigma fun g => range (g + 1) with px a.fst a.snd < pn, qc a.fst a.snd * Ga (ve a.fst + ve a.snd) (qX a.fst a.snd) x
    refine sum_nbij' (fun u => ⟨pg u, pf u⟩) (fun p => px p.1 p.2) ?_ ?_ ?_ ?_ fun _ _ => rfl <;> simp only [mem_filter, mem_sigma, mem_range]
    --> ⊢ ∀ a < pn, (pg a < vn ∧ pf a < pg a + 1) ∧ px (pg a) (pf a) < pn
    · intro u h; have := H.1 u h; /-> u : ℕ;  h : u < pn;  this : pg u < vn ∧ pf u < pg u + 1 ∧ px (pg u) (pf u) = u  ⊢ (pg u < vn ∧ pf u < pg u + 1) ∧ px (pg u) (pf u) < pn -/ omega
    --> ⊢ ∀ (a : (_ : ℕ) × ℕ), (a.fst < vn ∧ a.snd < a.fst + 1) ∧ px a.fst a.snd < pn → px a.fst a.snd < pn
    · exact fun _ h => h.2
    --> ⊢ ∀ a < pn, px (pg a) (pf a) = a
    · exact fun u h => (H.1 u h).2.2
    --> ⊢ ∀ (a : (_ : ℕ) × ℕ), (a.fst < vn ∧ a.snd < a.fst + 1) ∧ px a.fst a.snd < pn → ⟨pg (px a.fst a.snd), pf (px a.fst a.snd)⟩ = a
    · intro p h; have := (H.2.1 _ h.1.1 _ h.1.2).resolve_left (by omega); /-> p : (_ : ℕ) × ℕ;  h : (p.fst < vn ∧ p.snd < p.fst + 1) ∧ px p.fst p.snd < pn;  this : pg (px p.fst p.snd) = p.fst ∧ pf (px p.fst p.snd) = p.snd  ⊢ ⟨pg (px p.fst p.snd), pf (px p.fst p.snd)⟩ = p -/ rw [this.1, this.2]
  rw [e, tiny, sq, VV, sum_mul_sum, sum_half]; simp only [← sum_add_distrib]
  --> ⊢ ∑ p ∈ range vn, ∑ q ∈ range (p + 1), hw p q * (vc p * Ga (posi (va p)) (nX (vA p)) x * (vc q * Ga (posi (va q)) (nX (vA q)) x) + vc q * Ga (posi (va q)) (nX (vA q)) x * (vc p * Ga (posi (va p)) (nX (vA p)) x)) ≤ ∑ x_1 ∈ range vn, ∑ x_2 ∈ range (x_1 + 1), ((if px x_1 x_2 < pn then qc x_1 x_2 * Ga (ve x_1 + ve x_2) (qX x_1 x_2) x else 0) + if px x_1 x_2 < pn then 0 else |qc x_1 x_2|)
  refine sum_le_sum fun g _ => sum_le_sum fun f _ => ?_
  --> g : ℕ;  x✝¹ : g ∈ range vn;  f : ℕ;  x✝ : f ∈ range (g + 1)
  --> ⊢ hw g f * (vc g * Ga (posi (va g)) (nX (vA g)) x * (vc f * Ga (posi (va f)) (nX (vA f)) x) + vc f * Ga (posi (va f)) (nX (vA f)) x * (vc g * Ga (posi (va g)) (nX (vA g)) x)) ≤ (if px g f < pn then qc g f * Ga (ve g + ve f) (qX g f) x else 0) + if px g f < pn then 0 else |qc g f|
  have p := add_pos (ve_p g) (ve_p f)
  --> p : 0 < ve g + ve f
  trans qc g f * Ga (ve g + ve f) (qX g f) x
  --> ⊢ hw g f * (vc g * Ga (posi (va g)) (nX (vA g)) x * (vc f * Ga (posi (va f)) (nX (vA f)) x) + vc f * Ga (posi (va f)) (nX (vA f)) x * (vc g * Ga (posi (va g)) (nX (vA g)) x)) ≤ qc g f * Ga (ve g + ve f) (qX g f) x
  · have := Ga_mul p (nX (vA g)) (nX (vA f)) x
    --> this : Ga (ve g) (nX (vA g)) x * Ga (ve f) (nX (vA f)) x = Real.exp (-(ve g * ve f / (ve g + ve f)) * ∑ k ∈ range 3, (nX (vA g) k - nX (vA f) k) ^ 2) * Ga (ve g + ve f) (fun k => (ve g * nX (vA g) k + ve f * nX (vA f) k) / (ve g + ve f)) x
    apply le_of_eq; unfold qc qX; unfold ve at this ⊢; linear_combination 2 * hw g f * vc g * vc f * this
  --> ⊢ … ≤ (if px g f < pn then qc g f * Ga (ve g + ve f) (qX g f) x else 0) + if px g f < pn then 0 else |qc g f|
  split_ifs
  --> h✝ : px g f < pn  ⊢ qc g f * Ga (ve g + ve f) (qX g f) x ≤ qc g f * Ga (ve g + ve f) (qX g f) x + 0
  · simp
  --> h✝ : ¬px g f < pn  ⊢ qc g f * Ga (ve g + ve f) (qX g f) x ≤ 0 + |qc g f|
  · rw [zero_add]; /-> ⊢ qc g f * Ga (ve g + ve f) (qX g f) x ≤ |qc g f| -/ exact (mul_le_mul_of_nonneg_right (le_abs_self _) (Real.exp_pos _).le).trans (mul_le_of_le_one_right (abs_nonneg _) (Real.exp_le_one_iff.2 (by rw [neg_mul, neg_nonpos]; /-> ⊢ 0 ≤ (ve g + ve f) * ‖x - vec (qX g f)‖ ^ 2 -/ positivity)))
def et (i x) := ∑ r ∈ range 7, kc i r * BE i r x + VV x * BB i x
@[fun_prop] theorem et_r (i) : Rapid (et i) := by have := VV_t; unfold et; /-> this : Tempered VV  ⊢ Rapid fun x => ∑ r ∈ range 7, kc i r * BE i r x + VV x * BB i x -/ fun_prop
def hh (s t i j) := ∑ r ∈ range 7, ∑ q ∈ range 7, kc i r * kc j q * zV 0 s t i r j q + ∑ r ∈ range 7, (kc i r * zV 1 s t i r j 0 + kc j r * zV 1 s t i 0 j r) + zV 2 s t i 0 j 0
theorem hh_eq (i j) : Ev (fun x => et i x * et j x + (zF 2 x - VV x ^ 2) * (BB i x * BB j x)) (hh (bs i) (bs j) i j) := by
  refine (((Ev.sum 7 fun r => .sum 7 fun q => (zV_eq 0 i r j q).mul _).add (.sum 7 fun r => ((zV_eq 1 i r j 0).mul _).add ((zV_eq 1 i 0 j r).mul _))).add (zV_eq 2 i 0 j 0)).cg fun x => ?_
  --> x : Space
  --> ⊢ ∑ j_1 ∈ range 7, ∑ j_2 ∈ range 7, kc i j_1 * kc j j_2 * (zF 0 x * (BE i j_1 x * BE j j_2 x)) + ∑ j_1 ∈ range 7, (kc i j_1 * (zF 1 x * (BE i j_1 x * BE j 0 x)) + kc j j_1 * (zF 1 x * (BE i 0 x * BE j j_1 x))) + zF 2 x * (BE i 0 x * BE j 0 x) = …
  simp only [et, zF0, zF1, sum_range_succ, sum_range_zero, BE0]; ring
theorem hh_near (H : Goe.Facts) {i j} (a : i < nT) (b : j < nT) : |hh (bs i) (bs j) i j - hdd i j| ≤ posi (hs i) * posi (hs j) := by
  wlog l : bs j ≤ bs i
  --> this : Goe.Facts → ∀ {i j : ℕ}, i < nT → j < nT → bs j ≤ bs i → |hh (bs i) (bs j) i j - hdd i j| ≤ posi (hs i) * posi (hs j)
  --> l : ¬bs j ≤ bs i
  · have := this H b a (by omega)
    --> this : |hh (bs j) (bs i) j i - hdd j i| ≤ posi (hs j) * posi (hs i)
    rw [← (hh_eq _ _).2] at this ⊢
    --> this : |(∫ (x : Space), (fun x => et j x * et i x + (zF 2 x - VV x ^ 2) * (BB j x * BB i x)) x) - hdd j i| ≤ posi (hs j) * posi (hs i)
    --> ⊢ |(∫ (x : Space), (fun x => et i x * et j x + (zF 2 x - VV x ^ 2) * (BB i x * BB j x)) x) - hdd i j| ≤ posi (hs i) * posi (hs j)
    simpa only [hdd, max_comm, min_comm, mul_comm] using this
  --> l : bs j ≤ bs i
  obtain ⟨a1, a2, a3⟩ := H.2.2.1.2 i a
  --> a1 : bs i < nsh;  a2 : sp i < sn (bs i);  a3 : sf (bs i) (sp i) = i
  obtain ⟨b1, b2, b3⟩ := H.2.2.1.2 j b
  --> b1 : bs j < nsh;  b2 : sp j < sn (bs j);  b3 : sf (bs j) (sp j) = j
  have k := ((H.2.2.2.1 _ a1 (bs j) (by omega)).resolve_left (by omega)).resolve_left (by omega)
  --> k : blk (bs i) (bs j) < 1
  let f (p q) := |hh (bs i) (bs j) p q - hdd p q| / (posi (hs p) * posi (hs q))
  have n (p q) : 0 ≤ f p q := div_nonneg (abs_nonneg _) (mul_pos (posi_pos _) (posi_pos _)).le
  have k : ∑ a ∈ range (sn (bs i)), ∑ b ∈ range (sn (bs j)), f (sf (bs i) a) (sf (bs j) b) < 1 := k
  rw [← sum_product'] at k
  --> k : ∑ x ∈ range (sn (bs i)) ×ˢ range (sn (bs j)), f (sf (bs i) x.1) (sf (bs j) x.2) < 1
  have := (single_le_sum (a := (sp i, sp j)) (f := fun p : ℕ × ℕ => f (sf (bs i) p.1) (sf (bs j) p.2)) (fun _ _ => n _ _) (by simp [a2, b2])).trans k.le
  --> this : f (sf (bs i) (sp i, sp j).1) (sf (bs j) (sp i, sp j).2) ≤ 1
  simp only [a3, b3] at this
  --> this : f i j ≤ 1
  exact (div_le_one (mul_pos (posi_pos _) (posi_pos _))).1 this
theorem hh_q (H : Goe.Facts) (c) : quad nT (fun i j => hh (bs i) (bs j) i j) c ≤ quad nT hdd c + quad nT (fun a b => if a = b then nT * posi (hs a) ^ 2 else 0) c := by
  trans ∑ i ∈ range nT, ∑ j ∈ range nT, (c i * hdd i j * c j + ((posi (hs i) * c i) ^ 2 / 2 + (posi (hs j) * c j) ^ 2 / 2))
  --> ⊢ … ≤ ∑ i ∈ range nT, ∑ j ∈ range nT, (c i * hdd i j * c j + ((posi (hs i) * c i) ^ 2 / 2 + (posi (hs j) * c j) ^ 2 / 2))
  · refine sum_le_sum fun i a => sum_le_sum fun j b => ?_
    --> i : ℕ;  a : i ∈ range nT;  j : ℕ;  b : j ∈ range nT
    --> ⊢ c i * (fun i j => hh (bs i) (bs j) i j) i j * c j ≤ c i * hdd i j * c j + …
    have := abs_le.1 (hh_near H (mem_range.1 a) (mem_range.1 b))
    --> this : -(posi (hs i) * posi (hs j)) ≤ hh (bs i) (bs j) i j - hdd i j ∧ hh (bs i) (bs j) i j - hdd i j ≤ posi (hs i) * posi (hs j)
    rcases le_total 0 (c i * c j) with h | h
    --> h : 0 ≤ c i * c j
    · linarith [mul_le_mul_of_nonneg_left this.2 h, sq_nonneg (posi (hs i) * c i - posi (hs j) * c j)]
    --> h : c i * c j ≤ 0
    · linarith [mul_le_mul_of_nonpos_left this.1 h, sq_nonneg (posi (hs i) * c i + posi (hs j) * c j)]
  --> ⊢ ∑ i ∈ range nT, ∑ j ∈ range nT, (c i * hdd i j * c j + ((posi (hs i) * c i) ^ 2 / 2 + (posi (hs j) * c j) ^ 2 / 2)) ≤ …
  rw [quad_diagonal]; simp only [sum_add_distrib]; refine add_le_add le_rfl (le_of_eq ?_)
  --> ⊢ ∑ x ∈ range nT, ∑ x_1 ∈ range nT, (posi (hs x) * c x) ^ 2 / 2 + ∑ x ∈ range nT, ∑ x ∈ range nT, (posi (hs x) * c x) ^ 2 / 2 = ∑ i ∈ range nT, ↑nT * posi (hs i) ^ 2 * c i ^ 2
  conv_lhs => arg 2; rw [sum_comm]
  --> ⊢ … + ∑ y ∈ range nT, ∑ x ∈ range nT, (posi (hs y) * c y) ^ 2 / 2 = …
  rw [← sum_add_distrib]; sc i h; simp; /-> i : ℕ;  h : i < nT  ⊢ ↑nT * ((posi (hs i) * c i) ^ 2 / 2) + ↑nT * ((posi (hs i) * c i) ^ 2 / 2) = ↑nT * posi (hs i) ^ 2 * c i ^ 2 -/ ring
theorem Hh_eq (j i) : Ev (fun x => et i x * BB j x) (Hh j i) := by
  refine ((Ev.sum 7 fun r => Ev.mul ⟨by fun_prop, I2_eq i r j 0⟩ (kc i r)).add (zV_eq 1 i 0 j 0)).cg fun x => ?_
  --> x : Space
  --> ⊢ ∑ j_1 ∈ range 7, kc i j_1 * (BE i j_1 x * BE j 0 x) + zF 1 x * (BE i 0 x * BE j 0 x) = et i x * BB j x
  simp only [et, zF1, BE0, add_mul, sum_mul, mul_assoc]
theorem et_eq (i) {u} (hu : Trial u) : form₁ (fun x => VV x - ez) (BB i) u = ∫ x, et i x * u x := by
  refine green₁ [] Vz_w (BB_t i) hu (by have := et_r i; fun_prop) (fun x _ => contDiff_gto.contDiffAt) fun x _ => ?_
  --> x : Space;  x✝ : x ∉ []  ⊢ -lap (BB i) x / 2 + (VV x - ez) * BB i x = et i x
  rw [et, BB, lap_gto]; simp [Fin.sum_univ_three, sum_range_succ, kc, BE, gto, Fin.prod_univ_three, el]; ring
theorem mv (n m) (A : ℕ → ℕ → ℝ) (b c : ℕ → ℝ) : ∑ i ∈ range n, (∑ k ∈ range m, A i k * b k) * c i = ∑ k ∈ range m, (∑ i ∈ range n, A i k * c i) * b k := by
  simp only [sum_mul]; rw [sum_comm]; sc i h; sc j h; /-> i : ℕ;  h✝ : i < m;  j : ℕ;  h : j < n  ⊢ A j i * b i * c j = A j i * c j * b i -/ ring
theorem qd_eq (n A c) : quad n A c = ∑ a ∈ range n, c a * ∑ b ∈ range n, c b * A a b := by
  simp only [quad, mul_sum]; sc i h; sc j h; ring
theorem goe (B : Box.Facts) (R : Rough.Facts) (H : Goe.Facts) {u} (hu : Trial u) : 0 ≤ form₁ (fun x => VV x - ez) u u + posi dlt * (∫ x, u x ^ 2) + quad nb QQ (co u) := by
  obtain ⟨τ, eτ⟩ : ∃ τ : ℕ → ℝ, ∀ a, ∑ i ∈ range nb, TT i a * co u i = τ a := ⟨_, fun _ => rfl⟩
  obtain ⟨z, e2⟩ : ∃ τ : ℕ → ℝ, ∀ a, ∑ i ∈ range nb, ZZ i a * co u i = τ a := ⟨_, fun _ => rfl⟩
  have hr := hu.rapid
  --> hr : Rapid u
  have ss (i j) : Ev (fun x => BB i x * BB j x) (SS i j) := ⟨by fun_prop, SS_eq i j⟩
  let t (x) := ∑ a ∈ range nT, τ a * BB a x
  have ht : Trial t := by unfold t; /-> ⊢ Trial fun x => ∑ a ∈ range nT, τ a * BB a x -/ fun_prop
  let d := ∑ a ∈ range nT, τ a * ∫ x, et a x * u x
  let X := ∑ j ∈ range nb, z j * ∑ a ∈ range nT, τ a * Hh j a
  let Y := ∑ a ∈ range nT, τ a * ∑ i ∈ range nb, RS a i * co u i
  have rs (a i) : RS a i = ∑ k ∈ range nb, SS a k * RR i k := by sc k h; /-> k : ℕ;  h : k < nb  ⊢ (if RR i k = 0 then 0 else SS a k * RR i k) = SS a k * RR i k -/ split_ifs with h <;> simp [h]
  have r1 : quad nb RR (co fun x => u x + -1 * t x) = quad nb RR (co u) - 2 * Y + quad nT (fun a b => ∑ i ∈ range nb, SS a i * RS b i) τ := by
    obtain ⟨s, es⟩ : ∃ s : ℕ → ℝ, ∀ i, ∑ a ∈ range nT, SS a i * τ a = s i := ⟨_, fun _ => rfl⟩
    have e (i) : co (fun x => u x + -1 * t x) i = co u i + -1 * s i := by
      rw [← es]; simp only [mul_comm (SS _ _)]
      --> ⊢ co (fun x => u x + -1 * t x) i = co u i + -1 * ∑ x ∈ range nT, τ x * SS x i
      refine ((Ev.add (f := fun x => BB i x * u x) ⟨by fun_prop, rfl⟩ ((Ev.sum nT fun a => (ss a i).mul (τ a)).mul (-1))).cg fun x => ?_).2
      --> x : Space
      --> ⊢ BB i x * u x + -1 * ∑ j ∈ range nT, τ j * (BB j x * BB i x) = BB i x * (fun x => u x + -1 * t x) x
      simp only [t, ← mul_assoc, ← sum_mul]; /-> ⊢ BB i x * u x + (-1 * ∑ i ∈ range nT, τ i * BB i x) * BB i x = BB i x * (u x + -1 * ∑ a ∈ range nT, τ a * BB a x) -/ ring
    have sy (i j) : RR i j = RR j i := by
      sc a h; sc a h; sc a h; sc a h; /-> h✝² : a✝² < onn;  h✝¹ : a✝¹ < oN a✝²;  h✝ : a✝ < oN a✝² - a✝¹;  a : ℕ;  h : a < oN a✝² - a✝¹ - a✝  ⊢ (if ov i a✝² a✝¹ a✝ a = 0 then 0 else posi (ow a✝²) * (↑(oN a✝²) - ↑a✝¹ - ↑a✝ - ↑a) * (ov i a✝² a✝¹ a✝ a * ov j a✝² a✝¹ a✝ a)) = if ov j a✝² a✝¹ a✝ a = 0 then 0 else posi (ow a✝²) * (↑(oN a✝²) - ↑a✝¹ - ↑a✝ - ↑a) * (ov j a✝² a✝¹ a✝ a * ov i a✝² a✝¹ a✝ a) -/ split_ifs with p q q <;> simp [p, q, mul_comm]
    have f (i) : ∑ a ∈ range nT, RS a i * τ a = ∑ k ∈ range nb, s k * RR i k := by simp only [rs, mv, es]
    have y1 : Y = ∑ i ∈ range nb, ∑ k ∈ range nb, s k * RR i k * co u i := by
      simp only [Y, mul_comm (τ _)]; rw [mv]; simp only [f]; /-> ⊢ ∑ x ∈ range nb, (∑ k ∈ range nb, s k * RR x k) * co u x = … -/ simp only [sum_mul]
    have y2 := y1.trans sum_comm
    --> y2 : Y = ∑ y ∈ range nb, ∑ x ∈ range nb, s y * RR x y * co u x
    rw [two_mul]; nth_rw 1 [y1]; rw [y2]; simp only [quad_sum, quad_outer, f, es]
    --> ⊢ … = quad nb RR (co u) - (∑ i ∈ range nb, ∑ k ∈ range nb, s k * RR i k * co u i + ∑ y ∈ range nb, ∑ x ∈ range nb, s y * RR x y * co u x) + ∑ x ∈ range nb, s x * ∑ k ∈ range nb, s k * RR x k
    simp only [quad, e, mul_sum, ← sum_add_distrib, ← sum_sub_distrib]; sc i h; sc j h; rw [sy j i]; /-> i : ℕ;  h✝ : i < nb;  j : ℕ;  h : j < nb  ⊢ (co u i + -1 * s i) * RR i j * (co u j + -1 * s j) = co u i * RR i j * co u j - (s j * RR i j * co u i + s i * RR i j * co u j) + s i * (s j * RR i j) -/ ring
  have hn : Trial fun x => -1 * t x := by fun_prop
  have hw : Trial fun x => u x + -1 * t x := by fun_prop
  have r := rough B R hw
  --> r : 0 ≤ (form₁ (fun x => VV x - ez) (fun x => u x + -1 * t x) fun x => u x + -1 * t x) + quad nb RR (co fun x => u x + -1 * t x)
  have f1 : form₁ (fun x => VV x - ez) t u = d := by rw [form₁_sum Vz_w _ _ (fun _ _ => BB_t _) hu]; /-> ⊢ ∑ i ∈ range nT, τ i * form₁ (fun x => VV x - ez) (BB i) u = d -/ simp only [et_eq _ hu, d]
  have f2 : form₁ (fun x => VV x - ez) t t = quad nT Hh τ := by
    rw [qd_eq]; refine (form₁_sum Vz_w _ _ (fun _ _ => BB_t _) ht).trans ?_; sc a h
    --> a : ℕ;  h : a < nT  ⊢ τ a * form₁ (fun x => VV x - ez) (BB a) t = τ a * ∑ b ∈ range nT, τ b * Hh a b
    rw [form₁_comm, form₁_sum Vz_w _ _ (fun _ _ => BB_t _) (BB_t _)]; /-> ⊢ τ a * ∑ i ∈ range nT, τ i * form₁ (fun x => VV x - ez) (BB i) (BB a) = τ a * ∑ b ∈ range nT, τ b * Hh a b -/ simp only [et_eq _ (BB_t _), (Hh_eq _ _).2]
  rw [r1, form₁_add Vz_w hu hn hw, form₁_const_mul, form₁_comm (φ := u), form₁_comm (φ := t), form₁_add Vz_w hu hn hu, form₁_add Vz_w hu hn ht, form₁_const_mul, form₁_const_mul, form₁_comm (φ := u) (ψ := t), f1, f2] at r
  --> r : 0 ≤ form₁ (fun x => VV x - ez) u u + -1 * d + -1 * (d + -1 * quad nT Hh τ) + (quad nb RR (co u) - 2 * Y + quad nT (fun a b => ∑ i ∈ range nb, SS a i * RS b i) τ)
  have p := posi_pos dlt
  --> p : 0 < posi dlt
  have E := ((((((Ev.qd hh_eq nT τ).add ((Ev.qd ss nT τ).mul tiny)).add (Ev.qd ss nb z)).add ((Ev.sum nb fun j => (Ev.sum nT fun a => (Hh_eq j a).mul (τ a)).mul (z j)).mul 2)).add
    ((Ev.sum nT fun a => Ev.mul (f := fun x => et a x * u x) ⟨by fun_prop, rfl⟩ (τ a)).mul (2 * posi dlt))).add
    ((Ev.sum nb fun a => Ev.mul (f := fun x => BB a x * u x) (a := co u a) ⟨by fun_prop, rfl⟩ (z a)).mul (2 * posi dlt))).add (Ev.mul (f := fun x => u x ^ 2) ⟨by fun_prop, rfl⟩ (posi dlt ^ 2))
  have s := le_of_le_of_eq (integral_nonneg fun x => by
    --> x : Space
    --> ⊢ 0 x ≤ quad nT (fun x1 x2 => et x1 x * et x2 x + (zF 2 x - VV x ^ 2) * (BB x1 x * BB x2 x)) τ + tiny * quad nT (fun x1 x2 => BB x1 x * BB x2 x) τ + quad nb (fun x1 x2 => BB x1 x * BB x2 x) z + 2 * ∑ j ∈ range nb, z j * ∑ j_1 ∈ range nT, τ j_1 * (et j_1 x * BB j x) + 2 * posi dlt * ∑ j ∈ range nT, τ j * (et j x * u x) + 2 * posi dlt * ∑ j ∈ range nb, z j * (BB j x * u x) + posi dlt ^ 2 * u x ^ 2
    simp only [quad_add, quad_mul, quad_outer, Pi.zero_apply]
    --> ⊢ 0 ≤ (∑ i ∈ range nT, et i x * τ i) * ∑ i ∈ range nT, et i x * τ i + (zF 2 x - VV x ^ 2) * ((∑ i ∈ range nT, BB i x * τ i) * ∑ i ∈ range nT, BB i x * τ i) + tiny * ((∑ i ∈ range nT, BB i x * τ i) * ∑ i ∈ range nT, BB i x * τ i) + (∑ i ∈ range nb, BB i x * z i) * ∑ i ∈ range nb, BB i x * z i + … + … + … + posi dlt ^ 2 * u x ^ 2
    simp only [← mul_assoc (τ _), ← sum_mul]
    --> ⊢ 0 ≤ … + 2 * ∑ x_1 ∈ range nb, z x_1 * ((∑ i ∈ range nT, τ i * et i x) * BB x_1 x) + 2 * posi dlt * ((∑ i ∈ range nT, τ i * et i x) * u x) + … + posi dlt ^ 2 * u x ^ 2
    simp only [mul_left_comm (z _) (∑ a ∈ range nT, τ a * et a x), ← mul_sum]
    --> ⊢ 0 ≤ … + 2 * ((∑ a ∈ range nT, τ a * et a x) * ∑ i ∈ range nb, z i * BB i x) + … + … + posi dlt ^ 2 * u x ^ 2
    simp only [← mul_assoc (z _), ← sum_mul]
    --> ⊢ 0 ≤ … + 2 * posi dlt * ((∑ i ∈ range nb, z i * BB i x) * u x) + posi dlt ^ 2 * u x ^ 2
    simp only [mul_comm (et _ x) (τ _), mul_comm (BB _ x) (τ _), mul_comm (BB _ x) (z _)]
    --> ⊢ 0 ≤ (∑ x_1 ∈ range nT, τ x_1 * et x_1 x) * ∑ x_1 ∈ range nT, τ x_1 * et x_1 x + (zF 2 x - VV x ^ 2) * ((∑ x_1 ∈ range nT, τ x_1 * BB x_1 x) * ∑ x_1 ∈ range nT, τ x_1 * BB x_1 x) + tiny * ((∑ x_1 ∈ range nT, τ x_1 * BB x_1 x) * ∑ x_1 ∈ range nT, τ x_1 * BB x_1 x) + (∑ x_1 ∈ range nb, z x_1 * BB x_1 x) * ∑ x_1 ∈ range nb, z x_1 * BB x_1 x + … + … + … + posi dlt ^ 2 * u x ^ 2
    linarith [sq_nonneg (∑ a ∈ range nT, τ a * et a x + ∑ a ∈ range nb, z a * BB a x + posi dlt * u x), mul_le_mul_of_nonneg_right (zF2 H x) (sq_nonneg (∑ a ∈ range nT, τ a * BB a x))]) E.2
  --> s : 0 ≤ (quad nT (fun i j => hh (bs i) (bs j) i j) τ + tiny * quad nT SS τ + quad nb SS z + 2 * ∑ j ∈ range nb, z j * ∑ j_1 ∈ range nT, τ j_1 * Hh j j_1 + 2 * posi dlt * ∑ j ∈ range nT, τ j * ∫ (x : Space), (fun x => et j x * u x) x) + 2 * posi dlt * ∑ j ∈ range nb, z j * co u j + posi dlt ^ 2 * ∫ (x : Space), (fun x => u x ^ 2) x
  have q1 : quad nb ZZ (co u) = ∑ a ∈ range nb, z a * co u a := by
    simp only [← e2, quad, sum_mul]; rw [sum_comm]; sc i h; sc j h; /-> i : ℕ;  h✝ : i < nb;  j : ℕ;  h : j < nb  ⊢ co u j * ZZ j i * co u i = ZZ j i * co u j * co u i -/ ring
  have q2 : ∑ a ∈ range nT, τ a * ∑ i ∈ range nb, BT i a * co u i = quad nT Bm τ - 2 * Y := by
    rw [qd_eq, mul_sum, ← sum_sub_distrib]; sc a h
    --> a : ℕ;  h : a < nT
    --> ⊢ … = τ a * ∑ b ∈ range nT, τ b * Bm a b - 2 * (τ a * ∑ i ∈ range nb, RS a i * co u i)
    simp only [BT, sub_mul, sum_sub_distrib, mv, eτ, mul_assoc, ← mul_sum]; /-> ⊢ τ a * (∑ x ∈ range nT, τ x * Bm a x - 2 * ∑ i ∈ range nb, RS a i * co u i) = τ a * ∑ x ∈ range nT, τ x * Bm a x - … -/ ring
  have q3 : ∑ a ∈ range nb, z a * ∑ i ∈ range nb, ZW i a * co u i = (quad nb SS z + 2 * X) / posi dlt := by
    rw [qd_eq, mul_sum, ← sum_add_distrib, sum_div]; sc a h
    --> a : ℕ;  h : a < nb
    --> ⊢ … = (z a * ∑ b ∈ range nb, z b * SS a b + 2 * (z a * ∑ a_1 ∈ range nT, τ a_1 * Hh a a_1)) / posi dlt
    simp only [ZW, HT, div_mul_eq_mul_div, ← sum_div, add_mul, sum_add_distrib, mv, eτ, e2, mul_assoc, ← mul_sum]; /-> ⊢ z a * ((∑ x ∈ range nb, z x * SS a x + 2 * ∑ x ∈ range nT, τ x * Hh a x) / posi dlt) = (z a * ∑ x ∈ range nb, z x * SS a x + 2 * (z a * ∑ x ∈ range nT, τ x * Hh a x)) / posi dlt -/ ring
  unfold QQ; simp only [quad_add, quad_mul, quad_sum, quad_outer, eτ, e2]
  --> ⊢ 0 ≤ … + (quad nb RR (co u) + 2 * quad nb ZZ (co u) + ∑ x ∈ range nT, τ x * ∑ i ∈ range nb, BT i x * co u i + ∑ x ∈ range nb, z x * ∑ i ∈ range nb, ZW i x * co u i)
  rw [q1, q2, q3]; unfold Bm; simp only [quad_add, quad_mul]
  --> ⊢ 0 ≤ … + (quad nb RR (co u) + 2 * ∑ a ∈ range nb, z a * co u a + (quad nT Hh τ + quad nT (fun i j => ∑ i_1 ∈ range nb, SS i i_1 * RS j i_1) τ + 1 / posi dlt * (quad nT hdd τ + quad nT (fun i j => if i = j then ↑nT * posi (hs i) ^ 2 else 0) τ + tiny * quad nT SS τ) - 2 * Y) + (quad nb SS z + 2 * X) / posi dlt)
  have q := hh_q H τ
  --> q : quad nT (fun i j => hh (bs i) (bs j) i j) τ ≤ quad nT hdd τ + quad nT (fun a b => if a = b then ↑nT * posi (hs a) ^ 2 else 0) τ
  have r := mul_nonneg p.le r
  --> r : 0 ≤ posi dlt * (… + …)
  have w (a b c e f g k : ℝ) (h : 0 ≤ posi dlt * (a + b + c - f) + e + g) : 0 ≤ a + (b + (c + 1 / posi dlt * e - f) + g / posi dlt) :=
    (div_nonneg h p.le).trans_eq (by field_simp; /-> a b c e f g k : ℝ;  h : 0 ≤ posi dlt * (a + b + c - f) + e + g  ⊢ posi dlt * (a + b + c - f) + e + g = posi dlt * a + (posi dlt * b + (posi dlt * c + e - posi dlt * f) + g) -/ ring)
  apply w _ _ _ _ _ _ 0; simp only [X, d] at r ⊢; /-> r : 0 ≤ posi dlt * ((form₁ (fun x => VV x - ez) u u + -1 * ∑ a ∈ range nT, τ a * ∫ (x : Space), et a x * u x) + -1 * ((∑ a ∈ range nT, τ a * ∫ (x : Space), et a x * u x) + -1 * quad nT Hh τ) + …)  ⊢ 0 ≤ posi dlt * (… + (quad nb RR (co u) + 2 * ∑ a ∈ range nb, z a * co u a) + (quad nT Hh τ + …) - 2 * Y) + … + (quad nb SS z + 2 * ∑ j ∈ range nb, z j * ∑ a ∈ range nT, τ a * Hh j a) -/ linarith
end
end

-- Module Xi
section
noncomputable section
open QM Finset Numerics Fock
theorem Gm_c (Φ f g) : Gm Φ f g = Gm Φ g f := by sc s h; exact real_inner_comm _ _
theorem Gm_l (Φ) (n) (c : ℕ → ℝ) {f : ℕ → Space → ℝ} (h : ∀ a, Rapid (f a)) (g) : Gm Φ (fun x => ∑ a ∈ range n, c a * f a x) g = ∑ a ∈ range n, c a * Gm Φ (f a) g := by
  simp only [Gm, destroy_sum _ Φ (fun a (_ : a ∈ range n) => h a), sum_inner, real_inner_smul_left, mul_sum]; /-> ⊢ ∑ x ∈ range 2, ∑ x_1 ∈ range n, c x_1 * inner ℝ ((destroy x (f x_1)) Φ) ((destroy x g) Φ) = ∑ a ∈ range n, ∑ i ∈ range 2, c a * inner ℝ ((destroy i (f a)) Φ) ((destroy i g) Φ) -/ exact sum_comm
def xi (p : ℕ) (x : Space) := ∑ k ∈ range (cnt 3 0), 1 * ∑ q ∈ range (fm 0), row 3 0 p q k * (Pk k x * ph 0 q x)
def lB (c : ℕ → ℝ) (x : Space) := ∑ i ∈ range nb, c i * BB i x
@[fun_prop] theorem lB_r (c) : Rapid (lB c) := by unfold lB; /-> ⊢ Rapid fun x => ∑ i ∈ range nb, c i * BB i x -/ fun_prop
@[fun_prop] theorem xi_r (p) : Rapid (xi p) := by unfold xi; /-> ⊢ Rapid fun x => ∑ k ∈ range (cnt 3 0), 1 * ∑ q ∈ range (fm 0), row 3 0 p q k * (Pk k x * ph 0 q x) -/ fun_prop
theorem xi_e (H : Ons.Facts) (p x) : xi p x = ∑ a ∈ range gn, ∑ i ∈ range (fn 0), xC a i p * (Ga (gex a) (gP a) x * BB (fi 0 i) x) := by
  simp only [xi, xC, xg, sum_mul, one_mul, sum_comm (t := range (cnt 3 0)) (s := range (fm 0)), sum_comm (t := range (cnt 3 0)) (s := range (fn 0)), sum_comm (t := range (cnt 3 0)) (s := range gn), sum_comm (t := range (fm 0)) (s := range (fn 0)), sum_comm (t := range (fm 0)) (s := range gn)]
  --> ⊢ ∑ x_1 ∈ range (cnt 3 0), ∑ q ∈ range (fm 0), row 3 0 p q x_1 * (Pk x_1 x * ph 0 q x) = ∑ x_1 ∈ range (cnt 3 0), ∑ y ∈ range (fm 0), ∑ x_2 ∈ range gn, ∑ x_3 ∈ range (fn 0), row 3 0 p y x_1 * (CH x_1 x_2 * gw x_2) * fU 0 y x_3 * (Ga (gex x_2) (gP x_2) x * BB (fi 0 x_3) x)
  sc k h; sc q l
  --> k : ℕ;  h : k < cnt 3 0;  q : ℕ;  l : q < fm 0
  --> ⊢ row 3 0 p q k * (Pk k x * ph 0 q x) = ∑ x_1 ∈ range gn, ∑ x_2 ∈ range (fn 0), row 3 0 p q k * (CH k x_1 * gw x_1) * fU 0 q x_2 * (Ga (gex x_1) (gP x_1) x * BB (fi 0 x_2) x)
  rw [Pk, ← sum_subset (range_mono H.2.2.1.2.1) fun a m n => by simp [((H.1 a (mem_range.1 m)).2.2 k h).resolve_left (mt mem_range.2 n)], ph, sum_mul_sum]
  --> ⊢ row 3 0 p q k * ∑ i ∈ range gn, ∑ j ∈ range (fn 0), CH k i * gw i * Ga (gex i) (gP i) x * (fU 0 q j * BB (fi 0 j) x) = …
  simp only [mul_sum]; sc a h; sc i h; /-> a : ℕ;  h✝ : a < gn;  i : ℕ;  h : i < fn 0  ⊢ row 3 0 p q k * (CH k a * gw a * Ga (gex a) (gP a) x * (fU 0 q i * BB (fi 0 i) x)) = row 3 0 p q k * (CH k a * gw a) * fU 0 q i * (Ga (gex a) (gP a) x * BB (fi 0 i) x) -/ ring
theorem I3v (i j) {c} (h : 0 < c) (C) : Ev (fun x => Ga c C x * (BB i x * BB j x)) (I3 i 0 j 0 c (C 0) (C 1) (C 2)) := by
  have t : Tempered (Ga c C) := (Tempered.id.sub (.const _)).gaussian h.le
  exact ⟨by fun_prop, by rw [← I3_eq i 0 j 0 h.le C, BE0, BE0]⟩
theorem SSv (i j) : Ev (fun x => BB i x * BB j x) (SS i j) := ⟨by fun_prop, SS_eq i j⟩
theorem lB_n (c) : Ev (fun x => lB c x ^ 2) (∑ i ∈ range nb, c i * ∑ j ∈ range nb, c j * SS i j) := by
  refine (Ev.sum nb fun i => (Ev.sum nb fun j => (SSv i j).mul (c j)).mul (c i)).cg fun x => ?_
  --> x : Space  ⊢ ∑ j ∈ range nb, c j * ∑ j_1 ∈ range nb, c j_1 * (BB j x * BB j_1 x) = lB c x ^ 2
  rw [lB, sq, sum_mul_sum]; simp only [mul_sum]; sc i h; sc j h; /-> i : ℕ;  h✝ : i < nb;  j : ℕ;  h : j < nb  ⊢ c i * (c j * (BB i x * BB j x)) = c i * BB i x * (c j * BB j x) -/ ring
theorem xE_e (H : Ons.Facts) (p) : ∫ x, (xi p x - lB (xt p) x) ^ 2 = xE p := by
  have i0 (a b i j) (l : b ≤ a) : Ev (fun x => (Ga (gex a) (gP a) x * BB (fi 0 i) x) * (Ga (gex b) (gP b) x * BB (fi 0 j) x)) (xI a b i j) := by
    have p := add_pos (gex_p a) (gex_p b)
    --> p : 0 < gex a + gex b
    rw [xI, if_pos l]; refine ((I3v _ _ p (xP a b)).mul _).cg fun x => ?_
    --> x : Space  ⊢ xK a b * (Ga (gex a + gex b) (xP a b) x * (BB (fi 0 i) x * BB (fi 0 j) x)) = …
    unfold xK xP; /-> ⊢ Real.exp (-(gex a * gex b / (gex a + gex b)) * ∑ k ∈ range 3, (gP a k - gP b k) ^ 2) * (Ga (gex a + gex b) (fun k => (gex a * gP a k + gex b * gP b k) / (gex a + gex b)) x * (BB (fi 0 i) x * BB (fi 0 j) x)) = … -/ linear_combination -(BB (fi 0 i) x * BB (fi 0 j) x) * Ga_mul p (gP a) (gP b) x
  have i1 (a b i j) : Ev (fun x => (Ga (gex a) (gP a) x * BB (fi 0 i) x) * (Ga (gex b) (gP b) x * BB (fi 0 j) x)) (if b ≤ a then xI a b i j else xI b a j i) := by
    split_ifs with l
    --> l : b ≤ a
    --> ⊢ Ev (fun x => Ga (gex a) (gP a) x * BB (fi 0 i) x * (Ga (gex b) (gP b) x * BB (fi 0 j) x)) (xI a b i j)
    exacts [i0 a b i j l, (i0 b a j i (by omega)).cg fun _ => mul_comm _ _]
  have a := (Ev.sum gn fun a => .sum (fn 0) fun i => (Ev.sum gn fun b => .sum (fn 0) fun j => (i1 a b i j).mul (xC b j p)).mul (xC a i p)).cg (g := fun x => xi p x ^ 2) fun x => by
    --> x : Space
    --> ⊢ ∑ j ∈ range gn, ∑ j_1 ∈ range (fn 0), xC j j_1 p * ∑ j_2 ∈ range gn, ∑ j_3 ∈ range (fn 0), xC j_2 j_3 p * (Ga (gex j) (gP j) x * BB (fi 0 j_1) x * (Ga (gex j_2) (gP j_2) x * BB (fi 0 j_3) x)) = xi p x ^ 2
    rw [xi_e H, sq]; simp only [sum_mul]; sc a h; sc i h; simp only [mul_sum]; sc b h; sc j h; /-> a : ℕ;  h✝² : a < gn;  i : ℕ;  h✝¹ : i < fn 0;  b : ℕ;  h✝ : b < gn;  j : ℕ;  h : j < fn 0  ⊢ xC a i p * (xC b j p * (Ga (gex a) (gP a) x * BB (fi 0 i) x * (Ga (gex b) (gP b) x * BB (fi 0 j) x))) = xC a i p * (Ga (gex a) (gP a) x * BB (fi 0 i) x) * (xC b j p * (Ga (gex b) (gP b) x * BB (fi 0 j) x)) -/ ring
  --> a : Ev (fun x => xi p x ^ 2) (∑ j ∈ range gn, ∑ j_1 ∈ range (fn 0), xC j j_1 p * ∑ j_2 ∈ range gn, ∑ j_3 ∈ range (fn 0), xC j_2 j_3 p * if j_2 ≤ j then xI j j_2 j_1 j_3 else xI j_2 j j_3 j_1)
  have b := (Ev.sum nb fun j => (Ev.sum gn fun a => .sum (fn 0) fun i => (I3v (fi 0 i) j (gex_p a) (gP a)).mul (xC a i p)).mul (xt p j)).cg (g := fun x => lB (xt p) x * xi p x) fun x => by
    --> x : Space
    --> ⊢ ∑ j ∈ range nb, xt p j * ∑ j_1 ∈ range gn, ∑ j_2 ∈ range (fn 0), xC j_1 j_2 p * (Ga (gex j_1) (gP j_1) x * (BB (fi 0 j_2) x * BB j x)) = lB (xt p) x * xi p x
    rw [xi_e H, lB, sum_mul]; sc a h; simp only [mul_sum]; sc b h; sc j h; /-> a : ℕ;  h✝¹ : a < nb;  b : ℕ;  h✝ : b < gn;  j : ℕ;  h : j < fn 0  ⊢ xt p a * (xC b j p * (Ga (gex b) (gP b) x * (BB (fi 0 j) x * BB a x))) = xt p a * BB a x * (xC b j p * (Ga (gex b) (gP b) x * BB (fi 0 j) x)) -/ ring
  --> b : Ev (fun x => lB (xt p) x * xi p x) (∑ j ∈ range nb, xt p j * ∑ j_1 ∈ range gn, ∑ j_2 ∈ range (fn 0), xC j_1 j_2 p * I3 (fi 0 j_2) 0 j 0 (gex j_1) (gP j_1 0) (gP j_1 1) (gP j_1 2))
  exact (((a.add (b.mul (-2))).add (lB_n (xt p))).cg fun x => by ring).2
theorem xi_le (H : Ons.Facts) {ψ : Config 15 → ℝ} (r : Rapid ψ) (P : Pauli 8 ψ) (N : ∫ x, ψ x ^ 2 = 1) (p) : Gm (embed 8 ψ) (xi p) (ph 0 p) ≤
    Gm (embed 8 ψ) (lB (xt p)) (ph 0 p) + posi (xl p) * Gm (embed 8 ψ) (ph 0 p) (ph 0 p) + xE p / (2 * posi (xl p)) := by
  have l := posi_pos (xl p); generalize posi (xl p) = L at l
  --> L : ℝ;  l : 0 < L
  --> ⊢ Gm (embed 8 ψ) (xi p) (ph 0 p) ≤ Gm (embed 8 ψ) (lB (xt p)) (ph 0 p) + L * Gm (embed 8 ψ) (ph 0 p) (ph 0 p) + xE p / (2 * L)
  have z (a b c : Fock) (h : inner ℝ (a - b) (a - b) ≤ xE p) : inner ℝ a c ≤ inner ℝ b c + L * inner ℝ c c + xE p / (2 * L) / 2 := by
    have k := real_inner_self_nonneg (x := a - b - (2 * L) • c)
    --> k : 0 ≤ inner ℝ (a - b - (2 * L) • c) (a - b - (2 * L) • c)
    simp only [inner_sub_left, inner_sub_right, real_inner_smul_left, real_inner_smul_right, real_inner_comm a c, real_inner_comm b c] at k h
    --> k : 0 ≤ inner ℝ a a - inner ℝ b a - 2 * L * inner ℝ a c - (inner ℝ a b - inner ℝ b b - 2 * L * inner ℝ b c) - (2 * L * inner ℝ a c - 2 * L * inner ℝ b c - 2 * L * (2 * L * inner ℝ c c))
    --> h : inner ℝ a a - inner ℝ b a - (inner ℝ a b - inner ℝ b b) ≤ xE p
    rw [← sub_le_iff_le_add', div_div, le_div_iff₀ (by positivity)]; /-> ⊢ (inner ℝ a c - (inner ℝ b c + L * inner ℝ c c)) * (2 * L * 2) ≤ xE p -/ linarith
  have k (s) := z (destroy s (xi p) (embed 8 ψ)) (destroy s (lB (xt p)) (embed 8 ψ)) (destroy s (ph 0 p) (embed 8 ψ)) (by
    --> s : ℕ
    --> ⊢ inner ℝ ((destroy s (xi p)) (embed 8 ψ) - (destroy s (lB (xt p))) (embed 8 ψ)) ((destroy s (xi p)) (embed 8 ψ) - (destroy s (lB (xt p))) (embed 8 ψ)) ≤ xE p
    have R : Rapid fun x => xi p x - lB (xt p) x := by fun_prop
    have d := destroy_sum (I := univ) (F := ![xi p, lB (xt p)]) s (embed 8 ψ) (fun a _ => by fin_cases a; exacts [xi_r p, lB_r _]) ![1, -1]
    --> d : (destroy s fun y => ∑ a, ![1, -1] a * ![xi p, lB (xt p)] a y) (embed 8 ψ) = ∑ a, ![1, -1] a • (destroy s (![xi p, lB (xt p)] a)) (embed 8 ψ)
    simp only [Fin.sum_univ_two, Matrix.cons_val, one_mul, neg_mul, one_smul, neg_smul, ← sub_eq_add_neg] at d
    --> d : (destroy s fun y => xi p y - lB (xt p) y) (embed 8 ψ) = (destroy s (xi p)) (embed 8 ψ) - (destroy s (lB (xt p))) (embed 8 ψ)
    rw [← d, inner_destroy₁ s P r R R]; /-> ⊢ (spinRdm₁ 8 ψ s (fun x => xi p x - lB (xt p) x) fun x => xi p x - lB (xt p) x) ≤ xE p -/ simpa only [N, xE_e H, mul_one] using spinRdm₁_le s P r R)
  --> k : ∀ (s : ℕ), inner ℝ ((destroy s (xi p)) (embed 8 ψ)) ((destroy s (ph 0 p)) (embed 8 ψ)) ≤ inner ℝ ((destroy s (lB (xt p))) (embed 8 ψ)) ((destroy s (ph 0 p)) (embed 8 ψ)) + L * inner ℝ ((destroy s (ph 0 p)) (embed 8 ψ)) ((destroy s (ph 0 p)) (embed 8 ψ)) + xE p / (2 * L) / 2
  simp only [Gm, sum_range_succ, sum_range_zero]; linarith [k 0, k 1]
open FockSpace in
theorem emb_add {ψ φ : Config 15 → ℝ} (a : Rapid ψ) (b : Rapid φ) : embed 8 ψ + embed 8 φ = embed 8 fun x => ψ x + φ x := by
  rw [embed, embed, embed, ← smul_add]
  --> ⊢ (√(symmetries 15 8))⁻¹ • (place 8 ψ + place 8 φ) = (√(symmetries 15 8))⁻¹ • place 8 fun x => ψ x + φ x
  congr 1; ext n z
  --> n : ℕ;  z : Fin n → Label × Space
  --> ⊢ Vec.part (place 8 ψ + place 8 φ) n z = (place 8 fun x => ψ x + φ x).part n z
  rw [part_add, part_place (tame a), part_place (tame b), part_place (tame (show Rapid fun x => ψ x + φ x by fun_prop))]
  --> ⊢ Pi.single 15 (alt (withSpin 8 ψ)) n z + Pi.single 15 (alt (withSpin 8 φ)) n z = Pi.single 15 (alt (withSpin 8 fun x => ψ x + φ x)) n z
  rcases ne_or_eq n 15 with h | rfl
  --> h : n ≠ 15
  · simp [h]
  --> z : Fin 15 → Label × Space
  --> ⊢ Pi.single 15 (alt (withSpin 8 ψ)) 15 z + Pi.single 15 (alt (withSpin 8 φ)) 15 z = Pi.single 15 … 15 z
  · simp only [Pi.single_eq_same, alt, withSpin, tag, mul_add, add_mul, sum_add_distrib]
def wk (Φ : Fock) (k : ℕ) := number 0 (Pk k) Φ + number 1 (Pk k) Φ - gc k • Φ
theorem Pk_i (k) (i : Fin 15) : Tempered fun x : Config 15 => Pk k (x i) := by fun_prop
theorem wk_n {ψ : Config 15 → ℝ} (r : Rapid ψ) (P : Pauli 8 ψ) (k) : inner ℝ (wk (embed 8 ψ) k) (wk (embed 8 ψ) k) = ∫ x, (∑ i, Pk k (x i) - gc k) ^ 2 * ψ x ^ 2 := by
  have e : wk (embed 8 ψ) k = embed 8 fun x => (∑ i, Pk k (x i) - gc k) * ψ x := by
    have m := (Pk_t k).continuous.measurable
    --> m : Measurable (Pk k)
    rw [wk, number_embed 0 r m (Pk_b k), number_embed 1 r m (Pk_b k), sub_eq_add_neg, ← neg_smul, ← embed_smul r, emb_add (by fun_prop) (by fun_prop), emb_add (by fun_prop) (by fun_prop)]
    --> ⊢ (embed 8 fun x => (∑ i with spin 8 i = 0, Pk k (x i)) * ψ x + (∑ i with spin 8 i = 1, Pk k (x i)) * ψ x + -gc k * ψ x) = …
    congr 1; ext x; rw [sum_by_spin 8 fun i => Pk k (x i)]; simp only [sum_range_succ, sum_range_zero]; /-> x : Config 15  ⊢ … = (0 + ∑ i with spin 8 i = 0, Pk k (x i) + ∑ i with spin 8 i = 1, Pk k (x i) - gc k) * ψ x -/ ring
  rw [e, inner_embed _ (by fun_prop) (by fun_prop)]
  --> ⊢ ∫ (x : Config 15), (∑ i, Pk k (x i) - gc k) * ψ x * ((∑ i, Pk k (x i) - gc k) * ψ x) = …
  · congr 1; ext x; /-> x : Config 15  ⊢ (∑ i, Pk k (x i) - gc k) * ψ x * ((∑ i, Pk k (x i) - gc k) * ψ x) = (∑ i, Pk k (x i) - gc k) ^ 2 * ψ x ^ 2 -/ ring
  --> ⊢ Pauli 8 fun x => (∑ i, Pk k (x i) - gc k) * ψ x
  · have s (σ : Equiv.Perm (Fin 15)) (x : Config 15) : ∑ i, Pk k ((x ∘ σ) i) = ∑ i, Pk k (x i) := Equiv.sum_comp σ fun i => Pk k (x i)
    unfold Pauli at P ⊢; intros; beta_reduce; /-> P : ∀ (i j : Fin 15), i ≠ j → (↑i < 8 ↔ ↑j < 8) → ∀ (x : Fin 15 → Space), ψ (x ∘ ⇑(Equiv.swap i j)) = -ψ x;  i✝ j✝ : Fin 15;  a✝¹ : i✝ ≠ j✝;  a✝ : ↑i✝ < 8 ↔ ↑j✝ < 8;  x✝ : Fin 15 → Space  ⊢ (∑ i, Pk k ((x✝ ∘ ⇑(Equiv.swap i✝ j✝)) i) - gc k) * ψ (x✝ ∘ ⇑(Equiv.swap i✝ j✝)) = -((∑ i, Pk k (x✝ i) - gc k) * ψ x✝) -/ rw [s, P] <;> first | assumption | ring
theorem wk_x (Φ) : ∑ k ∈ range (cnt 3 0), S2 (fm 0) (fun p q => row 3 0 p q k * inner ℝ (wk Φ k) (Ex Φ (ph 0 p) (ph 0 q))) = ∑ p ∈ range (fm 0), Gm Φ (xi p) (ph 0 p) := by
  have e (p) : Gm Φ (xi p) (ph 0 p) = ∑ k ∈ range (cnt 3 0), ∑ q ∈ range (fm 0), row 3 0 p q k * Gm Φ (fun x => Pk k x * ph 0 q x) (ph 0 p) := by
    unfold xi; rw [Gm_l _ _ _ (by intro; fun_prop)]; sc k h; /-> k : ℕ;  h : k < cnt 3 0  ⊢ 1 * Gm Φ (fun x => ∑ q ∈ range (fm 0), row 3 0 p q k * (Pk k x * ph 0 q x)) (ph 0 p) = … -/ rw [one_mul, Gm_l _ _ _ (by intro; /-> ⊢ Rapid fun x => Pk k x * ph 0 a✝ x -/ fun_prop)]
  simp only [e]; rw [sum_comm]; sc k h
  --> k : ℕ;  h : k < cnt 3 0
  --> ⊢ (S2 (fm 0) …) = ∑ x ∈ range (fm 0), ∑ q ∈ range (fm 0), row 3 0 x q k * Gm Φ (fun x => Pk k x * ph 0 q x) (ph 0 x)
  exact sosF Φ (ph_r 0) _ (Pk_t k).continuous.measurable (Pk_b k) _ (g := fun p q => row 3 0 p q k) fun p q => by simp [row]
end
end

-- Module Main
def Main.Facts : Prop :=
  ((((Numerics.«hUp») - ((((((((Numerics.«eNuc» - ((7.5 : ℝ) * (∑ «j» ∈ Finset.range (12 : ℕ), (Numerics.«kco» «j»)))) - ((105 : ℝ) * (Numerics.«k0»))) - (0.5 : ℝ)) - (Numerics.«gc» (Numerics.«cnt» (3 : ℕ) (0 : ℕ)))) + ((15 : ℝ) * ((∑ «A» ∈ Finset.range (5 : ℕ), … (the rest restates the numerics in Lean)
theorem Facts.HF1 (h : _root_.Facts) : HF1.Facts :=
  ⟨h.1, h.2.1, h.2.2.1, trivial⟩
theorem Facts.Bas (h : _root_.Facts) : Bas.Facts :=
  ⟨h.2.2.2.1, h.2.2.2.2.1, trivial⟩
theorem Facts.Eri (h : _root_.Facts) : Eri.Facts :=
  ⟨h.2.2.2.2.2.1, h.2.2.2.2.2.2.1, h.2.2.2.2.2.2.2.1, h.2.2.2.2.2.2.2.2.1, trivial⟩
theorem Facts.Box (h : _root_.Facts) : Box.Facts := …  -- left out, as it's much like another proof
theorem Facts.Ons (h : _root_.Facts) : Ons.Facts := …  -- left out, as it's much like another proof
theorem Facts.Two (h : _root_.Facts) : Two.Facts := …  -- left out, as it's much like another proof
theorem Facts.Rough (h : _root_.Facts) : Rough.Facts :=
  ⟨h.2.2.2.2.2.2.2.2.2.2.2.2.2.2.2.2.2.2.2.2.2.1, trivial⟩
theorem Facts.Goe (h : _root_.Facts) : Goe.Facts :=
  ⟨h.2.2.2.2.2.2.2.2.2.2.2.2.2.2.2.2.2.2.2.2.2.2.1, h.2.2.2.2.2.2.2.2.2.2.2.2.2.2.2.2.2.2.2.2.2.2.2.1, h.2.2.2.2.2.2.2.2.2.2.2.2.2.2.2.2.2.2.2.2.2.2.2.2.1, h.2.2.2.2.2.2.2.2.2.2.2.2.2.2.2.2.2.2.2.2.2.2.2.2.2.1, trivial⟩
theorem Facts.Main (h : _root_.Facts) : Main.Facts := …  -- left out, as it's much like another proof
section
noncomputable section
open QM Finset Numerics Fock
def EB (Φ : Fock) (M : ℕ → ℕ → ℝ) := ∑ i ∈ range nb, ∑ j ∈ range nb, M i j * Gm Φ (BB i) (BB j)
theorem EB_a (Φ) (x y : ℕ → ℕ → ℝ) : EB Φ (fun i j => x i j + y i j) = EB Φ x + EB Φ y := by simp only [EB, add_mul, sum_add_distrib]
theorem EB_s (Φ) (x y : ℕ → ℕ → ℝ) : EB Φ (fun i j => x i j - y i j) = EB Φ x - EB Φ y := by simp only [EB, sub_mul, sum_sub_distrib]
theorem EB_m (Φ c) (y : ℕ → ℕ → ℝ) : EB Φ (fun i j => c * y i j) = c * EB Φ y := by simp only [EB, mul_assoc, mul_sum]
theorem EB_u (Φ n) (y : ℕ → ℕ → ℕ → ℝ) : EB Φ (fun i j => ∑ k ∈ range n, y k i j) = ∑ k ∈ range n, EB Φ (y k) := by
  simp only [EB, sum_mul]; symm; rw [sum_comm]; sc i h; /-> i : ℕ;  h : i < nb  ⊢ ∑ x ∈ range n, ∑ j ∈ range nb, y x i j * Gm Φ (BB i) (BB j) = ∑ x ∈ range nb, ∑ i_1 ∈ range n, y i_1 i x * Gm Φ (BB i) (BB x) -/ exact sum_comm
theorem EB_o (Φ) (x y : ℕ → ℝ) : EB Φ (fun i j => x i * y j) = Gm Φ (lB x) (lB y) := by
  unfold lB; rw [Gm_l _ _ _ BB_r]; sc i h; rw [Gm_c, Gm_l _ _ _ BB_r, mul_sum]; sc j h; rw [Gm_c]; /-> i : ℕ;  h✝ : i < nb;  j : ℕ;  h : j < nb  ⊢ (fun i j => x i * y j) i j * Gm Φ (BB j) (BB i) = x i * (y j * Gm Φ (BB j) (BB i)) -/ ring
theorem fB_e (B : Bas.Facts) {A} (a : A < 4) (p) : lB (fB A p) = ph A p := by
  ext x; simp only [lB, fB, sum_mul]; rw [sum_comm]; sc i h; /-> x : Space;  i : ℕ;  h : i < fn A  ⊢ ∑ x_1 ∈ range nb, (if fi A i = x_1 then fU A p i else 0) * BB x_1 x = fU A p i * BB (fi A i) x -/ simp [B.2.1 A a i h]
def e1b : ℝ := ∑ A ∈ range 5, cst A + kap * (ez - posi dlt)
theorem one_w : Weight fun x => Pk (cnt 3 0) x - Vn x := by have := Pk_t (cnt 3 0); /-> this : Tempered (Pk (cnt 3 0)) -/ fun_prop
theorem one_b (B : Box.Facts) (R : Rough.Facts) (G : Goe.Facts) (H : Ons.Facts) (u : Space → ℝ) (t : Test u) : e1b * ∫ x, u x ^ 2 ≤
    form₁ (fun x => Pk (cnt 3 0) x - Vn x) u u + ∑ i ∈ range nb, ∑ j ∈ range nb, kap * QQ i j * (co u i * co u j) := by
  have T := t.trial
  --> T : Trial u
  have g := mul_nonneg H.2.2.1.1.le (goe B R G T)
  --> g : 0 ≤ kap * ((form₁ (fun x => VV x - ez) u u + posi dlt * ∫ (x : Space), u x ^ 2) + quad nb QQ (co u))
  have v {U} (w : Weight U) : Ev (fun x => U x * u x ^ 2) _ := ⟨wInt U u w T, rfl⟩
  --> v : ∀ {U : Space → ℝ}, Weight U → Ev (fun x => U x * u x ^ 2) (∫ (x : Space), (fun x => U x * u x ^ 2) x)
  have n : Ev (fun x => u x ^ 2) _ := ⟨by fun_prop, rfl⟩
  --> n : Ev (fun x => u x ^ 2) (∫ (x : Space), (fun x => u x ^ 2) x)
  have E := (((Ev.sum 5 fun A => (v (U := fun x => 1 / ‖x - vec (nX A)‖ ^ 2) (by fun_prop)).mul (posi (hy A) / 8)).add (v one_w)).add ((v Vz_w).mul (-kap))).add (n.mul (-(∑ A ∈ range 5, cst A + kap * ez)))
  have s := le_of_le_of_eq (integral_nonneg_of_ae (by
    --> ⊢ 0 ≤ᵐ[volume] fun x => ∑ j ∈ range 5, posi (hy j) / 8 * (1 / ‖x - vec (nX j)‖ ^ 2 * u x ^ 2) + (Pk (cnt 3 0) x - Vn x) * u x ^ 2 + -kap * ((VV x - ez) * u x ^ 2) + -(∑ A ∈ range 5, cst A + kap * ez) * u x ^ 2
    filter_upwards [radl B H] with x h
    --> x : Space
    --> h : ∑ A ∈ range 5, cst A + kap * VV x ≤ ∑ A ∈ range 5, posi (hy A) / 8 * (1 / ‖x - vec (nX A)‖ ^ 2) + (Pk (cnt 3 0) x - Vn x)
    --> ⊢ 0 x ≤ ∑ j ∈ range 5, posi (hy j) / 8 * (1 / ‖x - vec (nX j)‖ ^ 2 * u x ^ 2) + (Pk (cnt 3 0) x - Vn x) * u x ^ 2 + -kap * ((VV x - ez) * u x ^ 2) + -(∑ A ∈ range 5, cst A + kap * ez) * u x ^ 2
    simp only [Pi.zero_apply, ← mul_assoc, ← sum_mul]; linarith [mul_le_mul_of_nonneg_right h (sq_nonneg (u x))])) E.2
  --> s : 0 ≤ (((∑ j ∈ range 5, posi (hy j) / 8 * ∫ (x : Space), (fun x => 1 / ‖x - vec (nX j)‖ ^ 2 * u x ^ 2) x) + ∫ (x : Space), (fun x => (Pk (cnt 3 0) x - Vn x) * u x ^ 2) x) + -kap * ∫ (x : Space), (fun x => (VV x - ez) * u x ^ 2) x) + -(∑ A ∈ range 5, cst A + kap * ez) * ∫ (x : Space), (fun x => u x ^ 2) x
  have h := sum_le_sum fun A (_ : A ∈ range 5) => mul_le_mul_of_nonneg_left (hardy t (vec (nX A))) (show 0 ≤ posi (hy A) / 8 by linarith [posi_pos (hy A)])
  --> h : ∑ i ∈ range 5, posi (hy i) / 8 * ∫ (x : Space), 1 / ‖x - vec (nX i)‖ ^ 2 * u x ^ 2 ≤ ∑ i ∈ range 5, posi (hy i) / 8 * (4 * ∫ (x : Space), gradSq u x)
  rw [← sum_mul, ← sum_div, show ∑ A ∈ range 5, posi (hy A) = 1 - kap by unfold kap; ring] at h
  --> h : … ≤ (1 - kap) / 8 * (4 * ∫ (x : Space), gradSq u x)
  have q : ∑ i ∈ range nb, ∑ j ∈ range nb, kap * QQ i j * (co u i * co u j) = kap * quad nb QQ (co u) := by
    simp only [quad, mul_sum]; sc i h; sc j h; /-> i : ℕ;  h✝ : i < nb;  j : ℕ;  h : j < nb  ⊢ kap * QQ i j * (co u i * co u j) = kap * (co u i * QQ i j * co u j) -/ ring
  rw [form₁_self Vz_w T] at g; rw [form₁_self one_w T, q, e1b]; /-> g : 0 ≤ kap * ((((∫ (x : Space), gradSq u x) / 2 + ∫ (x : Space), (VV x - ez) * u x ^ 2) + posi dlt * ∫ (x : Space), u x ^ 2) + quad nb QQ (co u))  ⊢ (∑ A ∈ range 5, cst A + kap * (ez - posi dlt)) * ∫ (x : Space), u x ^ 2 ≤ ((∫ (x : Space), gradSq u x) / 2 + ∫ (x : Space), (Pk (cnt 3 0) x - Vn x) * u x ^ 2) + kap * quad nb QQ (co u) -/ linarith
theorem split_e (H : Ons.Facts) {ψ : Config 15 → ℝ} (T : Trial ψ) (N : ∫ x, ψ x ^ 2 = 1) :
    ∑ i, (∫ x, (Pk (cnt 3 0) (x i) - Vn (x i)) * ψ x ^ 2) + ∑ i, ∑ j ∈ Iio i, (∫ x, Wf ![x i, x j] * ψ x ^ 2) + 0.5 * ∑ k ∈ range (cnt 3 0), (∫ x, (∑ i, Pk k (x i) - gc k) ^ 2 * ψ x ^ 2) + (eNuc - 7.5 * ∑ j ∈ range 12, kco j - 105 * k0 - 0.5 - gc (cnt 3 0)) ≤ ∫ x, Mol.potential x * ψ x ^ 2 := by
  let V (f : Config 15 → ℝ) (b : ℝ) := Integrable (fun x => f x * ψ x ^ 2) ∧ ∫ x, f x * ψ x ^ 2 = b
  have w {f} (h : Weight f) : V f (∫ x, f x * ψ x ^ 2) := ⟨by fun_prop, rfl⟩
  have ad {f g a b} (h : V f a) (k : V g b) : V (fun x => f x + g x) (a + b) := by
    simp only [V, add_mul]; /-> ⊢ Integrable (fun x => f x * ψ x ^ 2 + g x * ψ x ^ 2) volume ∧ ∫ (x : Config 15), f x * ψ x ^ 2 + g x * ψ x ^ 2 = a + b -/ exact ⟨h.1.add k.1, by rw [integral_add h.1 k.1, h.2, k.2]⟩
  have su {ι : Type} (s : Finset ι) {f : ι → Config 15 → ℝ} {b : ι → ℝ} (h : ∀ i, V (f i) (b i)) : V (fun x => ∑ i ∈ s, f i x) (∑ i ∈ s, b i) := by
    simp only [V, sum_mul]; /-> ⊢ Integrable (fun x => ∑ i ∈ s, f i x * ψ x ^ 2) volume ∧ ∫ (x : Config 15), ∑ i ∈ s, f i x * ψ x ^ 2 = ∑ i ∈ s, b i -/ exact ⟨integrable_finsetSum _ fun j _ => (h j).1, by rw [integral_finsetSum _ fun j _ => (h j).1]; /-> ⊢ ∑ i ∈ s, ∫ (a : Config 15), f i a * ψ a ^ 2 ∂volume = ∑ i ∈ s, b i -/ exact sum_congr rfl fun j _ => (h j).2⟩
  have mu {f a} (c) (h : V f a) : V (fun x => c * f x) (c * a) := by
    simp only [V, mul_assoc]; /-> ⊢ Integrable (fun x => c * (f x * ψ x ^ 2)) volume ∧ ∫ (x : Config 15), c * (f x * ψ x ^ 2) = c * a -/ exact ⟨h.1.const_mul c, by rw [integral_const_mul, h.2]⟩
  have cn (c) : V (fun _ => c) c := ⟨(w (f := fun _ => c) (by fun_prop)).1, by rw [integral_const_mul, N, mul_one]⟩
  --> cn : ∀ (c : ℝ), V (fun x => c) c
  have E := ad (ad (ad (su univ fun i : Fin 15 => w (f := fun x => Pk (cnt 3 0) (x i) - Vn (x i)) (one_w.comp (A := fun x : Config 15 => x i) (by fun_prop))) (su univ fun i => su (Iio i) fun j => w (Wf_v i j)))
    (mu 0.5 (su (range (cnt 3 0)) fun k => w (f := fun x => (∑ i, Pk k (x i) - gc k) ^ 2) (Tempered.slow (by fun_prop)).weight))) (cn (eNuc - 7.5 * ∑ j ∈ range 12, kco j - 105 * k0 - 0.5 - gc (cnt 3 0)))
  have e : Mol.potential = fun x => ∑ i, ((∑ j ∈ Iio i, 1 / ‖x i - x j‖) - Vn (x i)) + nuclearRepulsion nuclei := rfl
  rw [← E.2, e]; refine integral_mono E.1 (w (by fun_prop)).1 fun x => mul_le_mul_of_nonneg_right ?_ (sq_nonneg _)
  --> x : Config 15
  --> ⊢ (fun x => ∑ i, (Pk (cnt 3 0) (x i) - Vn (x i)) + ∑ i, ∑ i_1 < i, Wf ![x i, x i_1] + 0.5 * ∑ i ∈ range (cnt 3 0), (∑ i_1, Pk i (x i_1) - gc i) ^ 2 + …) x ≤ (fun x => ∑ i, (∑ j < i, 1 / ‖x i - x j‖ - Vn (x i)) + nuclearRepulsion nuclei) x
  have c : ∑ i : Fin 15, ∑ j ∈ Iio i, k0 = 105 * k0 := by
    simp only [sum_const, Fin.card_Iio, ← sum_smul]; rw [show ∑ i : Fin 15, (i : ℕ) = 105 by decide]; /-> ⊢ 105 • k0 = 105 * k0 -/ simp
  simp only [Wf, Matrix.cons_val, sum_add_distrib, sum_sub_distrib, c, eNuc_eq]; /-> ⊢ ∑ x_1, Pk (cnt 3 0) (x x_1) - ∑ x_1, Vn (x x_1) + (∑ x_1, ∑ x_2 < x_1, 1 / ‖x x_1 - x x_2‖ - ∑ x_1, ∑ x_2 < x_1, Kf ‖x x_1 - x x_2‖ + 105 * k0) + … + … ≤ ∑ x_1, ∑ j < x_1, 1 / ‖x x_1 - x j‖ - ∑ x_1, Vn (x x_1) + eNuc -/ linarith [onsg H x]
theorem low_e (F : Facts) : hUp - 2.0539 ≤ Mol.groundEnergy := by
  refine (regular_molecule 15 8 nuclei).le_groundEnergy_iff_states.2 fun ψ ⟨c1, c2, c3, N⟩ => ?_
  --> ψ : (Fin 15 → Space) → ℝ;  x✝ : (molecule 15 8 nuclei).IsState ψ;  c1 : ContDiff ℝ (↑⊤) ψ
  --> c2 : HasCompactSupport ψ;  c3 : (molecule 15 8 nuclei).Allowed ψ
  --> N : ∫ (x : Fin 15 → Space), ψ x ^ 2 = 1  ⊢ hUp - 2.0539 ≤ (molecule 15 8 nuclei).energy ψ
  have t : Test ψ := ⟨c1, c2⟩
  have P : Pauli 8 ψ := c3
  have T := t.trial
  --> T : Trial ψ
  have r := T.rapid
  --> r : Rapid ψ
  have n : inner ℝ (embed 8 ψ) (embed 8 ψ) = 1 := by rw [inner_embed P r r]; /-> ⊢ ∫ (x : Config 15), ψ x * ψ x = 1 -/ simpa only [sq] using N
  have gm {f g} (a : Rapid f) (b : Rapid g) : Gm (embed 8 ψ) f g = spinRdm₁ 8 ψ 0 f g + spinRdm₁ 8 ψ 1 f g := by
    simp only [Gm, sum_range_succ, sum_range_zero, zero_add, inner_destroy₁ _ P r a b]
  have l (s) := lift_spin (up := 8) (t := range nb) (M := fun i j => kap * QQ i j) s (by omega) t one_w (fun a _ => BB_r a) (one_b F.Box F.Rough F.Goe F.Ons)
  --> l : ∀ (s : ℕ), (↑(spinCount 15 8 s) * e1b * ∫ (x : Config 15), ψ x ^ 2) - ∑ a ∈ range nb, ∑ b ∈ range nb, kap * QQ a b * spinRdm₁ 8 ψ s (BB a) (BB b) ≤ ∑ i with spin 8 i = s, ((∫ (x : Config 15), gradSqOf i ψ x) / 2 + ∫ (x : Config 15), (Pk (cnt 3 0) (x i) - Vn (x i)) * ψ x ^ 2)
  have l := add_spins (l 0) (l 1)
  --> l : (↑(spinCount 15 8 0) * e1b * ∫ (x : Config 15), ψ x ^ 2) - ∑ a ∈ range nb, ∑ b ∈ range nb, kap * QQ a b * spinRdm₁ 8 ψ 0 (BB a) (BB b) + ((↑(spinCount 15 8 1) * e1b * ∫ (x : Config 15), ψ x ^ 2) - ∑ a ∈ range nb, ∑ b ∈ range nb, kap * QQ a b * spinRdm₁ 8 ψ 1 (BB a) (BB b)) ≤ ∑ i, …
  have q := EB_m (embed 8 ψ) kap QQ
  --> q : (EB (embed 8 ψ) fun i j => kap * QQ i j) = kap * EB (embed 8 ψ) QQ
  rw [EB] at q; simp only [gm (BB_r _) (BB_r _), mul_add, sum_add_distrib] at q
  --> q : ∑ x ∈ range nb, ∑ x_1 ∈ range nb, kap * QQ x x_1 * spinRdm₁ 8 ψ 0 (BB x) (BB x_1) + ∑ x ∈ range nb, ∑ x_1 ∈ range nb, kap * QQ x x_1 * spinRdm₁ 8 ψ 1 (BB x) (BB x_1) = kap * EB (embed 8 ψ) QQ
  rw [sum_add_distrib, N, show spinCount 15 8 0 = 8 from rfl, show spinCount 15 8 1 = 7 from rfl] at l; push_cast at l
  --> l : 8 * e1b * 1 - … + (7 * e1b * 1 - …) ≤ ∑ x, (∫ (x_1 : Config 15), gradSqOf x ψ x_1) / 2 + ∑ x, ∫ (x_1 : Config 15), (Pk (cnt 3 0) (x_1 x) - Vn (x_1 x)) * ψ x_1 ^ 2
  have s := split_e F.Ons T N
  --> s : (((∑ i, ∫ (x : Config 15), (Pk (cnt 3 0) (x i) - Vn (x i)) * ψ x ^ 2) + ∑ i, ∑ j < i, ∫ (x : Config 15), Wf ![x i, x j] * ψ x ^ 2) + 0.5 * ∑ k ∈ range (cnt 3 0), ∫ (x : Config 15), (∑ i, Pk k (x i) - gc k) ^ 2 * ψ x ^ 2) + (eNuc - 7.5 * ∑ j ∈ range 12, kco j - 105 * k0 - 0.5 - gc (cnt 3 0)) ≤ ∫ (x : Fin 15 → Space), Mol.potential x * ψ x ^ 2
  have b := baz F.Eri F.Two Wf_w (Wf_o F.Ons) t P
  --> b : ∑ A ∈ range 4, E2 (embed 8 ψ) (fm A) (ph A) (YY 4 A) ≤ ∑ i, ∑ j < i, ((∫ (x : Config 15), Wf ![x i, x j] * ψ x ^ 2) + ∫ (x : Config 15), Wf ![x j, x i] * ψ x ^ 2)
  have sy : ∑ i, ∑ j ∈ Iio i, (∫ x, Wf ![x j, x i] * ψ x ^ 2) = ∑ i, ∑ j ∈ Iio i, ∫ x, Wf ![x i, x j] * ψ x ^ 2 := by
    refine sum_congr rfl fun i _ => sum_congr rfl fun j _ => integral_congr_ae (.of_forall fun x => ?_)
    --> i : Fin 15;  x✝¹ : i ∈ univ;  j : Fin 15;  x✝ : j ∈ Iio i;  x : Fin 15 → Space
    --> ⊢ (fun x => Wf ![x j, x i] * ψ x ^ 2) x = (fun x => Wf ![x i, x j] * ψ x ^ 2) x
    simp only [Wf, Matrix.cons_val, norm_sub_rev (x j) (x i)]
  simp only [sum_add_distrib] at b; rw [sy] at b
  --> b : … ≤ (∑ x, ∑ x_1 < x, ∫ (x_2 : Config 15), Wf ![x_2 x, x_2 x_1] * ψ x_2 ^ 2) + ∑ i, ∑ j < i, ∫ (x : Fin 15 → Space), Wf ![x i, x j] * ψ x ^ 2
  have f (A) (a : A < 4) := frag F.Bas F.Two _ n a (wk (embed 8 ψ))
  --> f : ∀ A < 4, 0 ≤ E2 (embed 8 ψ) (fm A) (ph A) (YY 4 A) + xc0 A + E1 (embed 8 ψ) (fm A) (ph A) (xx A) + ∑ k ∈ range (cnt 3 A), (inner ℝ (wk (embed 8 ψ) k) (wk (embed 8 ψ) k) + 2 * S2 (fm A) fun p q => row 3 A p q k * inner ℝ (wk (embed 8 ψ) k) (Ex (embed 8 ψ) (ph A p) (ph A q)))
  have f0 := f 0 (by omega); have f1 := f 1 (by omega); have f2 := f 2 (by omega); have f3 := f 3 (by omega)
  --> f0 : 0 ≤ E2 (embed 8 ψ) (fm 0) (ph 0) (YY 4 0) + xc0 0 + E1 (embed 8 ψ) (fm 0) (ph 0) (xx 0) + ∑ k ∈ range (cnt 3 0), (inner ℝ (wk (embed 8 ψ) k) (wk (embed 8 ψ) k) + 2 * S2 (fm 0) fun p q => row 3 0 p q k * inner ℝ (wk (embed 8 ψ) k) (Ex (embed 8 ψ) (ph 0 p) (ph 0 q)))
  --> f1 : 0 ≤ E2 (embed 8 ψ) (fm 1) (ph 1) (YY 4 1) + xc0 1 + E1 (embed 8 ψ) (fm 1) (ph 1) (xx 1) + ∑ k ∈ range (cnt 3 1), (inner ℝ (wk (embed 8 ψ) k) (wk (embed 8 ψ) k) + 2 * S2 (fm 1) fun p q => row 3 1 p q k * inner ℝ (wk (embed 8 ψ) k) (Ex (embed 8 ψ) (ph 1 p) (ph 1 q)))
  --> f2 : 0 ≤ E2 (embed 8 ψ) (fm 2) (ph 2) (YY 4 2) + xc0 2 + E1 (embed 8 ψ) (fm 2) (ph 2) (xx 2) + ∑ k ∈ range (cnt 3 2), (inner ℝ (wk (embed 8 ψ) k) (wk (embed 8 ψ) k) + 2 * S2 (fm 2) fun p q => row 3 2 p q k * inner ℝ (wk (embed 8 ψ) k) (Ex (embed 8 ψ) (ph 2 p) (ph 2 q)))
  --> f3 : 0 ≤ E2 (embed 8 ψ) (fm 3) (ph 3) (YY 4 3) + xc0 3 + E1 (embed 8 ψ) (fm 3) (ph 3) (xx 3) + ∑ k ∈ range (cnt 3 3), (inner ℝ (wk (embed 8 ψ) k) (wk (embed 8 ψ) k) + 2 * S2 (fm 3) fun p q => row 3 3 p q k * inner ℝ (wk (embed 8 ψ) k) (Ex (embed 8 ψ) (ph 3 p) (ph 3 q)))
  obtain ⟨z1, z2, z3⟩ := F.Two.2.2.1
  --> z1 : cnt 3 1 = 0;  z2 : cnt 3 2 = 0;  z3 : cnt 3 3 = 0
  simp only [z1, z2, z3, sum_range_zero] at f1 f2 f3
  --> f1 : 0 ≤ E2 (embed 8 ψ) (fm 1) (ph 1) (YY 4 1) + xc0 1 + E1 (embed 8 ψ) (fm 1) (ph 1) (xx 1) + 0
  --> f2 : 0 ≤ E2 (embed 8 ψ) (fm 2) (ph 2) (YY 4 2) + xc0 2 + E1 (embed 8 ψ) (fm 2) (ph 2) (xx 2) + 0
  --> f3 : 0 ≤ E2 (embed 8 ψ) (fm 3) (ph 3) (YY 4 3) + xc0 3 + E1 (embed 8 ψ) (fm 3) (ph 3) (xx 3) + 0
  rw [sum_add_distrib, ← mul_sum, wk_x] at f0; simp only [wk_n r P] at f0
  --> f0 : 0 ≤ … + ((∑ x ∈ range (cnt 3 0), ∫ (x_1 : Config 15), (∑ i, Pk x (x_1 i) - gc x) ^ 2 * ψ x_1 ^ 2) + 2 * ∑ p ∈ range (fm 0), Gm (embed 8 ψ) (xi p) (ph 0 p))
  have x := sum_le_sum fun p (_ : p ∈ range (fm 0)) => xi_le F.Ons r P N p
  --> x : ∑ i ∈ range (fm 0), Gm (embed 8 ψ) (xi i) (ph 0 i) ≤ ∑ i ∈ range (fm 0), (Gm (embed 8 ψ) (lB (xt i)) (ph 0 i) + posi (xl i) * Gm (embed 8 ψ) (ph 0 i) (ph 0 i) + xE i / (2 * posi (xl i)))
  rw [sum_add_distrib] at x
  --> x : … ≤ ∑ x ∈ range (fm 0), (Gm (embed 8 ψ) (lB (xt x)) (ph 0 x) + posi (xl x) * Gm (embed 8 ψ) (ph 0 x) (ph 0 x)) + ∑ x ∈ range (fm 0), xE x / (2 * posi (xl x))
  have m : 0 ≤ EB (embed 8 ψ) MM := by
    have k (s) := psd_in F.Main.2.1 fun i => destroy s (BB i) (embed 8 ψ)
    --> k : ∀ (s : ℕ), 0 ≤ ∑ a ∈ range nb, ∑ b ∈ range nb, MM a b * inner ℝ ((destroy s (BB a)) (embed 8 ψ)) ((destroy s (BB b)) (embed 8 ψ))
    simp only [EB, Gm, sum_range_succ _ 1, sum_range_one, mul_add, sum_add_distrib]; /-> ⊢ 0 ≤ ∑ x ∈ range nb, ∑ x_1 ∈ range nb, MM x x_1 * inner ℝ ((destroy 0 (BB x)) (embed 8 ψ)) ((destroy 0 (BB x_1)) (embed 8 ψ)) + ∑ x ∈ range nb, ∑ x_1 ∈ range nb, MM x x_1 * inner ℝ ((destroy 1 (BB x)) (embed 8 ψ)) ((destroy 1 (BB x_1)) (embed 8 ψ)) -/ exact add_nonneg (k 0) (k 1)
  unfold MM at m; simp only [EB_a, EB_s, EB_m, EB_u, EB_o, fB_e F.Bas (show 0 < 4 by omega)] at m
  --> m : 0 ≤ ∑ x ∈ range nO, Gm (embed 8 ψ) (lB (oo x)) (lB (oo x)) - kap * EB (embed 8 ψ) QQ - 0.5 * ∑ x ∈ range 4, ∑ x_1 ∈ range (fm x), Gm (embed 8 ψ) (lB (fB x x_1)) (lB (fX x x_1)) - ∑ x ∈ range (fm 0), (Gm (embed 8 ψ) (lB (xt x)) (ph 0 x) + posi (xl x) * Gm (embed 8 ψ) (ph 0 x) (ph 0 x))
  have y : ∑ A ∈ range 4, ∑ p ∈ range (fm A), Gm (embed 8 ψ) (lB (fB A p)) (lB (fX A p)) = ∑ A ∈ range 4, E1 (embed 8 ψ) (fm A) (ph A) (xx A) := by
    sc A a; sc p h; rw [← EB_o]; /-> A : ℕ;  a : A < 4;  p : ℕ;  h : p < fm A  ⊢ (EB (embed 8 ψ) fun i j => fB A p i * fX A p j) = ∑ q ∈ range (fm A), (fun p q => xx A p q * Gm (embed 8 ψ) (ph A p) (ph A q)) p q -/ simp only [fX, mul_sum, mul_left_comm (fB _ _ _) (xx _ _ _), EB_u, EB_m, EB_o, fB_e F.Bas a]
  rw [y] at m
  --> m : 0 ≤ … - 0.5 * ∑ A ∈ range 4, E1 (embed 8 ψ) (fm A) (ph A) (xx A) - …
  have o : ∑ k ∈ range nO, Gm (embed 8 ψ) (lB (oo k)) (lB (oo k)) ≤ 2 * ∑ k ∈ range nO, ∑ i ∈ range nb, oo k i * ∑ j ∈ range nb, oo k j * SS i j := by
    rw [mul_sum]; refine sum_le_sum fun k _ => ?_
    --> k : ℕ;  x✝ : k ∈ range nO
    --> ⊢ Gm (embed 8 ψ) (lB (oo k)) (lB (oo k)) ≤ 2 * ∑ i ∈ range nb, oo k i * ∑ j ∈ range nb, oo k j * SS i j
    have u (s) := spinRdm₁_le s P r (lB_r (oo k))
    --> u : ∀ (s : ℕ), spinRdm₁ 8 ψ s (lB (oo k)) (lB (oo k)) ≤ (∫ (y : Space), lB (oo k) y ^ 2) * ∫ (x : Config 15), ψ x ^ 2
    rw [N, (lB_n _).2] at u; rw [gm (lB_r _) (lB_r _)]; /-> u : ∀ (s : ℕ), … ≤ (∑ i ∈ range nb, oo k i * ∑ j ∈ range nb, oo k j * SS i j) * 1  ⊢ spinRdm₁ 8 ψ 0 (lB (oo k)) (lB (oo k)) + spinRdm₁ 8 ψ 1 (lB (oo k)) (lB (oo k)) ≤ … -/ linarith only [u 0, u 1]
  have z := F.Main.1
  --> z : hUp - (eNuc - 7.5 * ∑ j ∈ range 12, kco j - 105 * k0 - 0.5 - gc (cnt 3 0) + 15 * (∑ A ∈ range 5, cst A + kap * (ez - posi dlt)) - 0.5 * ∑ A ∈ range 4, xc0 A - ∑ p ∈ range (fm 0), xE p / (2 * posi (xl p)) - 2 * ∑ k ∈ range nO, ∑ i ∈ range nb, oo k i * ∑ j ∈ range nb, oo k j * SS i j) < 2.0539
  have s4 (f : ℕ → ℝ) : ∑ A ∈ range 4, f A = f 0 + f 1 + f 2 + f 3 := by simp [sum_range_succ]
  rw [s4] at m b z
  --> b : E2 (embed 8 ψ) (fm 0) (ph 0) (YY 4 0) + E2 (embed 8 ψ) (fm 1) (ph 1) (YY 4 1) + E2 (embed 8 ψ) (fm 2) (ph 2) (YY 4 2) + E2 (embed 8 ψ) (fm 3) (ph 3) (YY 4 3) ≤ …
  --> m : 0 ≤ … - 0.5 * (E1 (embed 8 ψ) (fm 0) (ph 0) (xx 0) + E1 (embed 8 ψ) (fm 1) (ph 1) (xx 1) + E1 (embed 8 ψ) (fm 2) (ph 2) (xx 2) + E1 (embed 8 ψ) (fm 3) (ph 3) (xx 3)) - …
  --> z : hUp - (… - 0.5 * (xc0 0 + xc0 1 + xc0 2 + xc0 3) - … - …) < 2.0539
  have e : Mol.potential = fun x => ∑ i, ((∑ j ∈ Iio i, 1 / ‖x i - x j‖) - Vn (x i)) + nuclearRepulsion nuclei := rfl
  rw [energy_eq (by rw [e]; fun_prop) T]; simp only [show ∀ i, Mol.mass i = 1 from fun _ => rfl, mul_one]
  --> ⊢ hUp - 2.0539 ≤ ∑ x, (∫ (x_1 : Config 15), gradSqOf x ψ x_1) / 2 + ∫ (x : Fin 15 → Space), (molecule 15 8 nuclei).potential x * ψ x ^ 2
  unfold e1b at l
  --> l : 8 * (∑ A ∈ range 5, cst A + kap * (ez - posi dlt)) * 1 - … + (7 * (∑ A ∈ range 5, cst A + kap * (ez - posi dlt)) * 1 - …) ≤ …
  linarith only [l, q, s, b, f0, f1, f2, f3, x, m, o, z]
theorem main : Facts → Claim (0.0) ∧ ¬Claim (2.0539) := by
  intro F
  --> F : Facts
  obtain ⟨E, a, b⟩ := HF_num F.HF1
  --> E : ℝ;  a : E ∈ HFset;  b : E < hUp
  have e : quantity = sInf HFset - Mol.groundEnergy := rfl
  have l := le_csInf ⟨E, a⟩ HF_low
  --> l : Mol.groundEnergy ≤ sInf HFset
  have u := csInf_le ⟨_, HF_low⟩ a
  --> u : sInf HFset ≤ E
  have := low_e F
  --> this : hUp - 2.0539 ≤ Mol.groundEnergy
  unfold Claim; rw [e, not_le]; /-> ⊢ 0.0 ≤ sInf HFset - Mol.groundEnergy ∧ sInf HFset - Mol.groundEnergy < 2.0539 -/ constructor <;> linarith
end
end
```
